# BeBH₃⁺: inverse square: bounds proved in Lean

## Problem

I want rigorous lower and upper bounds on the electrons' inverse square distance from a nucleus in the ground state of the cluster BeBH₃⁺. That is the mean of Σ 1/rᵢ², where rᵢ is electron i's distance from the hydrogen nucleus at (-0.541, 0.087, 1.955), in bohr⁻². The Hamiltonian is the nonrelativistic Coulomb one, with fixed point nuclei, whose positions the Lean file below gives in bohr. If the lowest level is degenerate, I want the least value over its real wave functions.

## Result

The exact value is between 0 and 53.1851.

## The claim in Lean 4

```lean
import Mathlib

open MeasureTheory

abbrev Space := EuclideanSpace ℝ (Fin 3)

/-- `N` quantum particles: their masses, their potential energy, and a condition on their wave function. -/
structure Particles (N : ℕ) where
  mass : Fin N → ℝ
  potential : (Fin N → Space) → ℝ
  Allowed : ((Fin N → Space) → ℝ) → Prop

def Particles.IsState {N : ℕ} (S : Particles N) (ψ : (Fin N → Space) → ℝ) : Prop :=
  ContDiff ℝ (⊤ : ℕ∞) ψ ∧ HasCompactSupport ψ ∧ S.Allowed ψ ∧ ∫ x, ψ x ^ 2 = 1

noncomputable def kinetic {N : ℕ} (mass : Fin N → ℝ) (ψ : (Fin N → Space) → ℝ)
    (x : Fin N → Space) : ℝ :=
  ∑ i, ∑ k, fderiv ℝ ψ x (Pi.single i (EuclideanSpace.single k 1)) ^ 2 / (2 * mass i)

noncomputable def Particles.energy {N : ℕ} (S : Particles N) (ψ : (Fin N → Space) → ℝ) : ℝ :=
  ∫ x, (kinetic S.mass ψ x + S.potential x * ψ x ^ 2)

noncomputable def Particles.groundEnergy {N : ℕ} (S : Particles N) : ℝ :=
  sInf (S.energy '' {ψ | S.IsState ψ})

/-- The Pauli principle for electrons, of which the first `up` have spin up and the rest spin down. -/
def Pauli {N : ℕ} (up : ℕ) (ψ : (Fin N → Space) → ℝ) : Prop :=
  ∀ i j : Fin N, i ≠ j → (i.val < up ↔ j.val < up) → ∀ x, ψ (x ∘ Equiv.swap i j) = -ψ x

/-- The Coulomb energy of electrons at `x`, among nuclei given as (charge, position). -/
noncomputable def coulomb {N : ℕ} (nuclei : List (ℝ × Space)) (x : Fin N → Space) : ℝ :=
  ∑ i, ((∑ j ∈ Finset.Iio i, 1 / ‖x i - x j‖) - (nuclei.map fun n => n.1 / ‖x i - n.2‖).sum)

/-- The Coulomb repulsion of the nuclei, with each pair counted once. -/
noncomputable def nuclearRepulsion : List (ℝ × Space) → ℝ
  | [] => 0
  | n :: rest => (rest.map fun m => n.1 * m.1 / ‖n.2 - m.2‖).sum + nuclearRepulsion rest

/-- `N` electrons, `up` of them with spin up, among fixed nuclei. -/
noncomputable def molecule (N up : ℕ) (nuclei : List (ℝ × Space)) : Particles N where
  mass _ := 1
  potential x := coulomb nuclei x + nuclearRepulsion nuclei
  Allowed := Pauli up

/-- The same particles, with a further condition on their wave function. -/
def Particles.restrict {N : ℕ} (S : Particles N) (P : ((Fin N → Space) → ℝ) → Prop) : Particles N :=
  { S with Allowed := fun ψ => S.Allowed ψ ∧ P ψ }

/-- The same particles, with `V` added to their potential energy. -/
def Particles.perturb {N : ℕ} (S : Particles N) (V : (Fin N → Space) → ℝ) : Particles N :=
  { S with potential := fun x => S.potential x + V x }

/-- The energy levels, by the min-max principle. They are counted from 0, with multiplicity. -/
noncomputable def Particles.level {N : ℕ} (S : Particles N) (k : ℕ) : ℝ :=
  sInf {E | ∃ ψ : Fin (k + 1) → (Fin N → Space) → ℝ, ∀ c : Fin (k + 1) → ℝ, ∑ a, c a ^ 2 = 1 →
    S.IsState (∑ a, c a • ψ a) ∧ S.energy (∑ a, c a • ψ a) ≤ E}

noncomputable def mean {N : ℕ} (f ψ : (Fin N → Space) → ℝ) : ℝ :=
  ∫ x, f x * ψ x ^ 2

/-- The value of `A` in the ground state, or its least value if there are several: the lower limit of
`A ψ` as the energy of `ψ` tends to the lowest. -/
noncomputable def Particles.groundValue {N : ℕ} (S : Particles N) (A : ((Fin N → Space) → ℝ) → ℝ) : ℝ :=
  sSup {a | ∃ ε > 0, ∀ ψ, S.IsState ψ → S.energy ψ ≤ S.groundEnergy + ε → a ≤ A ψ}

noncomputable def nuclei : List (ℝ × Space) :=
  [(5, !₂[-0.135, -1.175, 0]), (4, !₂[0.226, 2.221, 0]), (1, !₂[-0.541, 0.087, -1.955]),
   (1, !₂[-0.541, 0.087, 1.955]), (1, !₂[0.852, -3.178, 0])]

noncomputable def quantity : ℝ :=
  (molecule 11 6 nuclei).groundValue (mean fun x => ∑ i, 1 / ‖x i - !₂[-0.541, 0.087, 1.955]‖ ^ 2)

def Claim (bound : ℝ) : Prop :=
  bound ≤ quantity
```

## Numerical facts

These assertions were checked in ball arithmetic. The proof assumes them, as the proposition `Facts` about exact real numbers, with their definitions in the namespace `Numerics`. A body of `...` stands for an array in the certificate.

```python
bits = 512
def g(k: Nat) -> Real:
    return (real(k)/400)**2
# Left out here: 3 repetitive lines, which define c0.

@table(116,116)
def b0(i: Nat, j: Nat) -> Real:
    return c0(i)*choose(i,j)
@table(4001,116)
def p0(k: Nat, j: Nat) -> Real:
    return g(k)**j
def t0(k: Nat, j: Nat) -> Real:
    return sum(b0(i,j)*p0(k,i-j) for i in range(116))
assert all(0 <= sum(t0(k,j) if j==0 else min(t0(k,j),0)*(g(k+1)-g(k))**j for j in range(116)) for k in range(4000))
assert all(0 <= t0(4000,j) for j in range(116))
# Left out here: 52 repetitive lines, which define c1, b1, p1, t1, c2, b2, p2, t2, c3, b3, p3, t3 and more.
```

## Proof

Comments that start with `-->` or `/->` are Lean's own output: what is new in the first goal and its hypotheses before the next tactic, apart from very long entries. In them, … is a subterm that hasn't changed since that goal or hypothesis was last shown.

```lean
set_option maxRecDepth 20000
set_option maxHeartbeats 2000000
set_option Elab.async false
noncomputable section
open Filter Topology
abbrev X := Fin 11 → Space
abbrev Sm (f : X → ℝ) := ContDiff ℝ (⊤:ℕ∞) f
instance haarX : (volume:Measure X).IsAddHaarMeasure := Measure.pi.isAddHaarMeasure _
def ee (i : Fin 11) (k : Fin 3) : X := Pi.single i (EuclideanSpace.single k 1)
def D (f : X → ℝ) (i : Fin 11) (k : Fin 3) (x : X) := fderiv ℝ f x (ee i k)
def K (f : X → ℝ) (i : Fin 11) (x : X) := ∑ k, D f i k x ^2
structure Te (f : X → ℝ) : Prop where
  s : ContDiff ℝ (⊤:ℕ∞) f
  c : HasCompactSupport f
variable {f g : X → ℝ}
lemma Dc (h : Sm f) (i k) : Continuous (D f i k) :=
  (h.continuous_fderiv (by simp)).clm_apply continuous_const
lemma Dl (h : Sm f) (i k x) : HasDerivAt (fun t:ℝ => f (x+t•ee i k)) (D f i k x) 0 :=
  (h.differentiable (by simp) x).hasFDerivAt.hasLineDerivAt _
lemma Dm (h : Sm f) (G : Sm g) (i k x) : D (fun x => f x*g x) i k x = D f i k x*g x+f x*D g i k x := by
  simpa using (Dl (h.mul G) i k x).unique ((Dl h i k x).mul (Dl G i k x))
lemma Dz {x} (h : x ∉ tsupport f) (i k) : D f i k x=0 := by
  simp [D,fderiv_of_notMem_tsupport ℝ h]
lemma Te.mul (h : Te f) (G : Sm g) : Te fun x => g x*f x := ⟨G.mul h.s,h.c.mul_left⟩
def Ni (g : X → ℝ) := ∀ m : X → ℝ, Continuous m → Integrable fun x => m x*g x
lemma Ni.i (h : Ni g) : Integrable g := by simpa using h (fun _ => 1) continuous_const
lemma ni (h : Continuous g) (c : HasCompactSupport g) : Ni g := fun _ m => (m.mul h).integrable_of_hasCompactSupport c.mul_left
lemma ic (h : Integrable f) (e : ∀ x, f x=g x) : Integrable g := h.congr (.of_forall e)
lemma Te.n (h : Te f) : Ni fun x => f x^2 := by
  simp only [sq]; /-> ⊢ Ni fun x => f x * f x -/ exact ni (h.mul h.s).s.continuous h.c.mul_left
lemma Te.k (h : Te f) (i) : Ni (K f i) := by
  intro m M
  --> m : X → ℝ;  M : Continuous m  ⊢ Integrable (fun x => m x * K f i x) volume
  simp only [K,Finset.mul_sum,sq]
  --> ⊢ Integrable (fun x => ∑ i_1, m x * (D f i i_1 x * D f i i_1 x)) volume
  exact integrable_finset_sum _ fun k _ => ni ((Dc h.s i k).mul (Dc h.s i k)) (h.c.fderiv_apply ℝ (ee i k)).mul_left m M
def HI (f : X → ℝ) (a : ℝ) := Integrable f ∧ ∫ x, f x=a
lemma hi (h : Integrable f) : HI f (∫ x,f x) := ⟨h,rfl⟩
lemma HI.add {a b} (h : HI f a) (G : HI g b) : HI (fun x => f x+g x) (a+b) := ⟨h.1.add G.1,by rw [integral_add h.1 G.1,h.2,G.2]⟩
lemma HI.mul {a} (h : HI f a) (c : ℝ) : HI (fun x => c*f x) (c*a) := ⟨h.1.const_mul c,by rw [integral_const_mul,h.2]⟩
lemma his {ι} (s : Finset ι) {f : ι → X → ℝ} {a : ι → ℝ} (h : ∀ i,HI (f i) (a i)) : HI (fun x => ∑ i∈s,f i x) (∑ i∈s,a i) := …  -- left out, as it's much like another proof
lemma HI.ae {a b} (h : HI f a) (G : HI g b) (l : ∀ᵐ x,f x ≤ g x) : a ≤ b := h.2 ▸ G.2 ▸ integral_mono_ae h.1 G.1 l
lemma HI.le {a b} (h : HI f a) (G : HI g b) (l : ∀ x,f x ≤ g x) : a ≤ b := h.ae G (.of_forall l)
lemma Te.d (h : Te f) (i k) : HI (D f i k) 0 := by
  have I := (ni (Dc h.s i k) (h.c.fderiv_apply ℝ (ee i k))).i
  refine ⟨I,?_⟩
  have := integral_mul_fderiv_eq_neg_fderiv_mul_of_integrable (μ:=volume) (f:=fun _:X => (1:ℝ)) (g:=f) (v:=ee i k) (by simp) (ic I (by simp [D])) (by simpa using (ni h.s.continuous h.c).i) (by intros;fun_prop) (fun x _ => h.s.differentiable (by simp) x)
  simpa [D] using this
structure Ce (i : Fin 11) (u : X → Space) : Prop where
  s : ContDiff ℝ (⊤:ℕ∞) u
  l : ∀ x k (t:ℝ), u (x+t•ee i k)=u x+t•EuclideanSpace.single k 1
  z : ∀ᵐ x, u x≠0
lemma nul (L : X →ₗ[ℝ] Space) (h : Function.Surjective L) (c) : ∀ᵐ x,L x≠c :=
  (ae_comp_linearMap_mem_iff L volume volume h (measurableSet_singleton c).compl).2 (by simp [ae_iff])
lemma ce (i c) : Ce i (fun x => x i-c) := ⟨by fun_prop,by intros;simp [ee];abel,by
  --> ⊢ ∀ᵐ (x : X), x i - c ≠ 0
  simpa [sub_eq_zero] using nul (LinearMap.proj i) (fun y => ⟨fun _ => y,rfl⟩) c⟩
lemma cp {i j} (h : j≠i) : Ce i (fun x => x i-x j) := ⟨by fun_prop,by intros;simp [ee,h];/-> x✝ : X;  k✝ : Fin 3;  t✝ : ℝ  ⊢ x✝ i + t✝ • EuclideanSpace.single k✝ 1 - x✝ j = x✝ i - x✝ j + t✝ • EuclideanSpace.single k✝ 1 -/ abel,
  nul ((LinearMap.proj i : X →ₗ[ℝ] Space)-LinearMap.proj j) (fun y => ⟨Pi.single i y,by simp [h]⟩) 0⟩
def Ra (p p' : ℝ → ℝ) := ∀ s,0 ≤ s → ContDiffAt ℝ (⊤:ℕ∞) p s ∧ HasDerivAt p (p' s) s
section
variable {i : Fin 11} {u : X → Space} {p p' : ℝ → ℝ}
lemma Ce.sm (c : Ce i u) (r : Ra p p') : Sm fun x => p (‖u x‖^2) :=
  contDiff_iff_contDiffAt.2 fun x => (r _ (sq_nonneg _)).1.comp x (c.s.norm_sq ℝ).contDiffAt
lemma Ce.d (c : Ce i u) (r : Ra p p') (k x) : D (fun x => p (‖u x‖^2)) i k x=p' (‖u x‖^2)*(2*u x k) := by
  have a := Dl (c.sm r) i k x
  --> a : HasDerivAt (fun t => p (‖u (x + t • ee i k)‖ ^ 2)) (D (fun x => p (‖u x‖ ^ 2)) i k x) 0
  simp only [c.l] at a
  --> a : HasDerivAt (fun t => p (‖u x + t • EuclideanSpace.single k 1‖ ^ 2)) (D (fun x => p (‖u x‖ ^ 2)) i k x) 0
  have b := (((hasDerivAt_id (0:ℝ)).smul_const (EuclideanSpace.single k (1:ℝ))).const_add (u x)).norm_sq
  --> b : HasDerivAt (fun x_1 => ‖u x + id x_1 • EuclideanSpace.single k 1‖ ^ 2) (2 * inner ℝ (u x + id 0 • EuclideanSpace.single k 1) (1 • EuclideanSpace.single k 1)) 0
  have e := (r _ (sq_nonneg ‖u x+id (0:ℝ)•EuclideanSpace.single k (1:ℝ)‖)).2.comp (0:ℝ) b
  --> e : HasDerivAt (p ∘ fun x_1 => ‖u x + id x_1 • EuclideanSpace.single k 1‖ ^ 2) (p' (‖u x + id 0 • EuclideanSpace.single k 1‖ ^ 2) * (2 * inner ℝ (u x + id 0 • EuclideanSpace.single k 1) (1 • EuclideanSpace.single k 1))) 0
  simpa [EuclideanSpace.inner_single_right] using a.unique e
def dot (f : X → ℝ) (i) (v : Space) (x) := ∑ k,v k*D f i k x
lemma ns (v : Space) : ‖v‖^2=v 0^2+v 1^2+v 2^2 := by simp [EuclideanSpace.norm_sq_eq,Fin.sum_univ_three]
lemma sqr (f i v x) (b:ℝ) : 0 ≤ K f i x+2*b*dot f i v x+b^2*‖v‖^2 := by
  have : 0 ≤ ∑ k,(D f i k x+b*v k)^2 := by positivity
  simp only [ns,K,dot,Fin.sum_univ_three] at *
  --> this : 0 ≤ (D f i 0 x + b * v.ofLp 0) ^ 2 + (D f i 1 x + b * v.ofLp 1) ^ 2 + (D f i 2 x + b * v.ofLp 2) ^ 2
  --> ⊢ 0 ≤ D f i 0 x ^ 2 + D f i 1 x ^ 2 + D f i 2 x ^ 2 + 2 * b * (v.ofLp 0 * D f i 0 x + v.ofLp 1 * D f i 1 x + v.ofLp 2 * D f i 2 x) + b ^ 2 * (v.ofLp 0 ^ 2 + v.ofLp 1 ^ 2 + v.ofLp 2 ^ 2)
  linarith
lemma Ce.ibp (c : Ce i u) (r : Ra p p') (h : Te f) : HI (fun x => (3*p (‖u x‖^2)+2*‖u x‖^2*p' (‖u x‖^2))*f x^2+2*p (‖u x‖^2)*f x*dot f i (u x) x) 0 := by
  have s (k) : Sm fun x => u x k := contDiff_euclidean.1 c.s k
  have d (k x) : D (fun x => u x k) i k x=1 := by
    apply (Dl (s k) i k x).unique
    --> ⊢ HasDerivAt (fun t => (u (x + t • ee i k)).ofLp k) 1 0
    simp only [c.l,PiLp.add_apply,PiLp.smul_apply,EuclideanSpace.single_apply,if_true,smul_eq_mul,mul_one]
    --> ⊢ HasDerivAt (fun t => (u x).ofLp k + t) 1 0
    exact (hasDerivAt_id' (0:ℝ)).const_add (u x k)
  convert his .univ fun k => (((h.mul h.s).mul (s k)).mul (c.sm r)).d i k using 1
  --> ⊢ … = fun x => ∑ i_1, D (fun x => p (‖u x‖ ^ 2) * ((u x).ofLp i_1 * (f x * f x))) i i_1 x
  · ext x
    --> x : X
    --> ⊢ (3 * p (‖u x‖ ^ 2) + 2 * ‖u x‖ ^ 2 * p' (‖u x‖ ^ 2)) * f x ^ 2 + 2 * p (‖u x‖ ^ 2) * f x * dot f i (u x) x = ∑ i_1, D (fun x => p (‖u x‖ ^ 2) * ((u x).ofLp i_1 * (f x * f x))) i i_1 x
    simp only [Dm (c.sm r) ((s _).mul (h.s.mul h.s)),Dm (s _) (h.s.mul h.s),Dm h.s h.s,d,c.d r]
    --> ⊢ … = ∑ x_1, (p' (‖u x‖ ^ 2) * (2 * (u x).ofLp x_1) * ((u x).ofLp x_1 * (f x * f x)) + p (‖u x‖ ^ 2) * (1 * (f x * f x) + (u x).ofLp x_1 * (D f i x_1 x * f x + f x * D f i x_1 x)))
    simp only [dot,ns,Fin.sum_univ_three];ring
  --> ⊢ 0 = ∑ i, 0
  · simp
lemma rinv (b:ℝ) {d:ℝ} (h:0<d) : Ra (fun s => b/(s+d)) (fun s => -b/(s+d)^2) := by
  intro s S
  --> s : ℝ;  S : 0 ≤ s
  --> ⊢ ContDiffAt ℝ (↑⊤) (fun s => b / (s + d)) s ∧ HasDerivAt (fun s => b / (s + d)) ((fun s => -b / (s + d) ^ 2) s) s
  have : s+d≠0 := by positivity
  exact ⟨by fun_prop (disch:=assumption),by simpa using (hasDerivAt_const s b).fun_div ((hasDerivAt_id' s).add_const d) this⟩
lemma Ra.mul {q q'} (a:Ra p p') (b:Ra q q') : Ra (fun s => p s*q s) (fun s => p' s*q s+p s*q' s) := fun s S => ⟨(a s S).1.mul (b s S).1,(a s S).2.mul (b s S).2⟩
lemma Ra.add {q q'} (a:Ra p p') (b:Ra q q') : Ra (fun s => p s+q s) (fun s => p' s+q' s) := fun s S => ⟨(a s S).1.add (b s S).1,(a s S).2.add (b s S).2⟩
def de (n:ℕ) : ℝ := 1/(n+1)
lemma dp (n) : 0<de n := by unfold de;positivity
lemma dt : Tendsto de atTop (𝓝 0) := tendsto_one_div_add_atTop_nhds_zero_nat
lemma Ce.hardy (c : Ce i u) (h : Te f) : Integrable (fun x => 1/‖u x‖^2*f x^2) ∧ ∫ x,1/‖u x‖^2*f x^2  ≤  4*∫ x,K f i x := by
  let F := fun n x => 1/(‖u x‖^2+de n)*f x^2
  have I (n) : Integrable (F n) := h.n _ (c.sm (rinv 1 (dp n))).continuous
  have P (n x) : 0 ≤ F n x := by have := dp n;/-> this : 0 < de n -/ positivity
  have B (n) : ∫ x,F n x  ≤ 4*∫ x,K f i x := by
    refine ((hi (I n)).le (((hi (h.k i).i).mul 4).add ((c.ibp (rinv 1 (dp n)) h).mul 2)) fun x => ?_).trans (by simp)
    --> x : X
    --> ⊢ F n x ≤ 4 * K f i x + 2 * ((3 * (1 / (‖u x‖ ^ 2 + de n)) + 2 * ‖u x‖ ^ 2 * (-1 / (‖u x‖ ^ 2 + de n) ^ 2)) * f x ^ 2 + 2 * (1 / (‖u x‖ ^ 2 + de n)) * f x * dot f i (u x) x)
    have d := dp n
    --> d : 0 < de n
    have a := sqr f i (u x) x (f x/2/(‖u x‖^2+de n))
    --> a : 0 ≤ K f i x + 2 * (f x / 2 / (‖u x‖ ^ 2 + de n)) * dot f i (u x) x + (f x / 2 / (‖u x‖ ^ 2 + de n)) ^ 2 * ‖u x‖ ^ 2
    have b : 0 ≤ 3*de n*f x^2/(‖u x‖^2+de n)^2 := by positivity
    have e : 0 ≤ 4*(K f i x+2*(f x/2/(‖u x‖^2+de n))*dot f i (u x) x+(f x/2/(‖u x‖^2+de n))^2*‖u x‖^2)+5*de n*f x^2/(‖u x‖^2+de n)^2 := by positivity
    refine sub_nonneg.1 (e.trans_eq ?_)
    --> ⊢ 4 * (K f i x + 2 * (f x / 2 / (‖u x‖ ^ 2 + de n)) * dot f i (u x) x + (f x / 2 / (‖u x‖ ^ 2 + de n)) ^ 2 * ‖u x‖ ^ 2) + 5 * de n * f x ^ 2 / (‖u x‖ ^ 2 + de n) ^ 2 = … - F n x
    simp only [F];field_simp;/-> ⊢ 4 * (2 ^ 2 * (‖u x‖ ^ 2 + de n) * (K f i x * (‖u x‖ ^ 2 + de n) + f x * dot f i (u x) x) + f x ^ 2 * ‖u x‖ ^ 2) + 2 ^ 2 * f x ^ 2 * de n * 5 = 2 ^ 2 * (4 * K f i x * (‖u x‖ ^ 2 + de n) ^ 2 + 2 * f x * (f x * ((‖u x‖ ^ 2 + de n) * 3 + -(2 * ‖u x‖ ^ 2)) + 2 * (‖u x‖ ^ 2 + de n) * dot f i (u x) x) - f x ^ 2 * (‖u x‖ ^ 2 + de n)) -/ ring
  have T : ∀ᵐ x,Tendsto (fun n => F n x) atTop (𝓝 (1/‖u x‖^2*f x^2)) := c.z.mono fun x z => by
    --> x : X;  z : u x ≠ 0  ⊢ Tendsto (fun n => F n x) atTop (𝓝 (1 / ‖u x‖ ^ 2 * f x ^ 2))
    simpa [F] using ((dt.const_add (‖u x‖^2)).inv₀ (by simpa using z)).mul_const (f x^2)
  have L : ∫⁻ x,ENNReal.ofReal (1/‖u x‖^2*f x^2)  ≤  .ofReal (4*∫ x,K f i x) := by
    rw [← lintegral_congr_ae (T.mono fun x t => (ENNReal.tendsto_ofReal t).liminf_eq)]
    --> ⊢ ∫⁻ (a : X), liminf (fun a_1 => ENNReal.ofReal (F a_1 a)) atTop ≤ ENNReal.ofReal (4 * ∫ (x : X), K f i x)
    refine (lintegral_liminf_le' fun n => (I n).aemeasurable.ennreal_ofReal).trans (liminf_le_of_frequently_le' (.of_forall fun n => ?_))
    --> n : ℕ  ⊢ ∫⁻ (a : X), ENNReal.ofReal (F n a) ≤ ENNReal.ofReal (4 * ∫ (x : X), K f i x)
    rw [← ofReal_integral_eq_lintegral_ofReal (I n) (.of_forall (P n))]
    --> ⊢ ENNReal.ofReal (∫ (x : X), F n x) ≤ ENNReal.ofReal (4 * ∫ (x : X), K f i x)
    exact ENNReal.ofReal_le_ofReal (B n)
  have N : ∀ᵐ x,0 ≤ 1/‖u x‖^2*f x^2 := .of_forall fun x => by positivity
  have J : Integrable (fun x => 1/‖u x‖^2*f x^2) := ⟨aestronglyMeasurable_of_tendsto_ae _ (fun n => (I n).1) T,(hasFiniteIntegral_iff_ofReal N).2 (L.trans_lt ENNReal.ofReal_lt_top)⟩
  rw [← ofReal_integral_eq_lintegral_ofReal J N] at L
  --> L : ENNReal.ofReal (∫ (x : X), 1 / ‖u x‖ ^ 2 * f x ^ 2) ≤ ENNReal.ofReal (4 * ∫ (x : X), K f i x)
  exact ⟨J,(ENNReal.ofReal_le_ofReal_iff (by unfold K;positivity)).1 L⟩
end
lemma Te.ni (h:Te f) (I:Integrable fun x => g x*f x^2) : Ni fun x => g x*f x^2 := fun m M =>
  (I.integrableOn.continuousOn_mul M.continuousOn h.c).integrable_of_forall_notMem_eq_zero fun x z => by simp [image_eq_zero_of_notMem_tsupport z]
def KK (f x) := ∑ i,K f i x
lemma Kp (f i x) : 0 ≤ K f i x := by unfold K;positivity
lemma KKp (f x) : 0 ≤ KK f x := by unfold KK K;/-> ⊢ 0 ≤ ∑ i, ∑ k, D f i k x ^ 2 -/ positivity
lemma Te.kk (h:Te f) : Integrable (KK f) := integrable_finset_sum _ fun i _ => (h.k i).i
def FB (V:X → ℝ) := Measurable V ∧ ∀ e:ℝ,0<e → ∃ C:ℝ,∀ f,Te f → ∃ g a,HI g a ∧ (∀ x,|V x| *f x^2 ≤ g x) ∧ a ≤ e*(∫ x,KK f x)+C*∫ x,f x^2
lemma fbc (c) : FB fun _ => c := ⟨measurable_const,fun e E => ⟨|c|,fun f h => ⟨_,_,(hi h.n.i).mul |c|,fun _ => le_rfl,le_add_of_nonneg_left (mul_nonneg E.le (integral_nonneg (KKp f)))⟩⟩⟩
lemma FB.add (a:FB f) (b:FB g) : FB fun x => f x+g x := by
  refine ⟨a.1.add b.1,fun e E => ?_⟩
  --> e : ℝ;  E : 0 < e
  --> ⊢ ∃ C, ∀ (f_1 : X → ℝ), Te f_1 → ∃ g_1 a, HI g_1 a ∧ (∀ (x : X), |(fun x => f x + g x) x| * f_1 x ^ 2 ≤ g_1 x) ∧ a ≤ (e * ∫ (x : X), KK f_1 x) + C * ∫ (x : X), f_1 x ^ 2
  obtain ⟨C,a⟩ := a.2 _ (half_pos E)
  --> C : ℝ
  --> a : ∀ (f_1 : X → ℝ), Te f_1 → ∃ g a, HI g a ∧ (∀ (x : X), |f x| * f_1 x ^ 2 ≤ g x) ∧ a ≤ (e / 2 * ∫ (x : X), KK f_1 x) + C * ∫ (x : X), f_1 x ^ 2
  obtain ⟨B,b⟩ := b.2 _ (half_pos E)
  --> B : ℝ
  --> b : ∀ (f : X → ℝ), Te f → ∃ g_1 a, HI g_1 a ∧ (∀ (x : X), |g x| * f x ^ 2 ≤ g_1 x) ∧ a ≤ (e / 2 * ∫ (x : X), KK f x) + B * ∫ (x : X), f x ^ 2
  refine ⟨C+B,fun p h => ?_⟩
  --> p : X → ℝ;  h : Te p
  --> ⊢ ∃ g_1 a, HI g_1 a ∧ (∀ (x : X), |(fun x => f x + g x) x| * p x ^ 2 ≤ g_1 x) ∧ a ≤ (e * ∫ (x : X), KK p x) + (C + B) * ∫ (x : X), p x ^ 2
  obtain ⟨_,_,a,c,d⟩ := a p h
  --> a : HI w✝¹ w✝;  c : ∀ (x : X), |f x| * p x ^ 2 ≤ w✝¹ x
  --> d : w✝ ≤ (e / 2 * ∫ (x : X), KK p x) + C * ∫ (x : X), p x ^ 2
  obtain ⟨_,_,b,k,l⟩ := b p h
  --> a : HI w✝³ w✝²;  c : ∀ (x : X), |f x| * p x ^ 2 ≤ w✝³ x
  --> d : w✝² ≤ (e / 2 * ∫ (x : X), KK p x) + C * ∫ (x : X), p x ^ 2;  b : HI w✝¹ w✝
  --> k : ∀ (x : X), |g x| * p x ^ 2 ≤ w✝¹ x;  l : w✝ ≤ (e / 2 * ∫ (x : X), KK p x) + B * ∫ (x : X), p x ^ 2
  exact ⟨_,_,a.add b,fun x => by nlinarith [c x,k x,abs_add_le (f x) (g x),sq_nonneg (p x)],by linarith⟩
lemma FB.sub (a:FB f) (b:FB g) : FB fun x => f x-g x := a.add (g:=fun x => -g x) ⟨b.1.neg,by simpa only [abs_neg] using b.2⟩
lemma fbs (s:Finset (Fin 11)) (V:Fin 11 → X → ℝ) (h:∀ i∈s,FB (V i)) : FB fun x => ∑ i∈s,V i x := by
  rw [← Finset.sum_fn];/-> ⊢ FB (∑ c ∈ s, V c) -/ exact Finset.sum_induction _ FB (fun _ _ => FB.add) (fbc 0) h
lemma Ce.fb {i u} (c:Ce i u) (z:ℝ) : FB fun x => z/‖u x‖ := by
  refine ⟨measurable_const.div c.s.continuous.norm.measurable,fun e E => ⟨z^2/e,fun f h => ⟨_,_,((hi (c.hardy h).1).mul (e/4)).add ((hi h.n.i).mul (z^2/e)),fun x => ?_,?_⟩⟩⟩
  --> e : ℝ;  E : 0 < e;  f : X → ℝ;  h : Te f;  x : X
  --> ⊢ |(fun x => z / ‖u x‖) x| * f x ^ 2 ≤ e / 4 * (1 / ‖u x‖ ^ 2 * f x ^ 2) + z ^ 2 / e * f x ^ 2
  · have k (y:ℝ) : |z| *y ≤ e/4*y^2+z^2/e := by
      field_simp;/-> ⊢ |z| * y * e * 4 ≤ y ^ 2 * e ^ 2 + 4 * z ^ 2 -/ nlinarith [sq_nonneg (e*y-2*|z|),sq_abs z]
    simp only [abs_div,abs_norm]
    --> ⊢ |z| / ‖u x‖ * f x ^ 2 ≤ e / 4 * (1 / ‖u x‖ ^ 2 * f x ^ 2) + z ^ 2 / e * f x ^ 2
    linear_combination f x^2*k (1/‖u x‖)
  --> e : ℝ;  E : 0 < e;  f : X → ℝ;  h : Te f
  --> ⊢ (e / 4 * ∫ (x : X), 1 / ‖u x‖ ^ 2 * f x ^ 2) + z ^ 2 / e * ∫ (x : X), f x ^ 2 ≤ (e * ∫ (x : X), KK f x) + z ^ 2 / e * ∫ (x : X), f x ^ 2
  · have := (hi (h.k i).i).le (hi h.kk) fun x => Finset.single_le_sum (fun j _ => Kp f j x) (Finset.mem_univ i)
    --> this : ∫ (x : X), K f i x ≤ ∫ (x : X), KK f x
    nlinarith [(c.hardy h).2]
lemma FB.i (b:FB g) (h:Te f) : Ni fun x => g x*f x^2 := by
  obtain ⟨C,a⟩ := b.2 1 one_pos
  --> C : ℝ
  --> a : ∀ (f : X → ℝ), Te f → ∃ g_1 a, HI g_1 a ∧ (∀ (x : X), |g x| * f x ^ 2 ≤ g_1 x) ∧ a ≤ (1 * ∫ (x : X), KK f x) + C * ∫ (x : X), f x ^ 2
  obtain ⟨_,_,a,c,_⟩ := a f h
  --> a : HI w✝¹ w✝;  c : ∀ (x : X), |g x| * f x ^ 2 ≤ w✝¹ x
  --> right✝ : w✝ ≤ (1 * ∫ (x : X), KK f x) + C * ∫ (x : X), f x ^ 2
  exact h.ni (a.1.mono' (b.1.aestronglyMeasurable.mul h.n.i.1) (.of_forall (by simpa using c)))
def V (y:Space) := (nuclei.map fun n => n.1/‖y-n.2‖).sum
abbrev M := molecule 11 6 nuclei
lemma fbM : FB M.potential := by
  refine (fbs _ _ fun i _ => (fbs _ _ fun j J => (cp (Finset.mem_Iio.1 J).ne).fb 1).sub ?_).add (fbc _)
  --> i : Fin 11;  x✝ : i ∈ Finset.univ  ⊢ FB fun x => (List.map (fun n => n.1 / ‖x i - n.2‖) nuclei).sum
  induction nuclei with
  --> ⊢ FB fun x => (List.map (fun n => n.1 / ‖x i - n.2‖) []).sum
  | nil => exact fbc 0
  --> a : ℝ × Space;  l : List (ℝ × Space);  h : FB fun x => (List.map (fun n => n.1 / ‖x i - n.2‖) l).sum
  --> ⊢ FB fun x => (List.map (fun n => n.1 / ‖x i - n.2‖) (a :: l)).sum
  | cons a l h => exact ((ce i a.2).fb a.1).add h
def U (x) := 2*(M.potential x-M.groundEnergy)
lemma fbU : FB U := by unfold U;simp only [two_mul];/-> ⊢ FB fun x => M.potential x - M.groundEnergy + (M.potential x - M.groundEnergy) -/ exact (fbM.sub (fbc _)).add (fbM.sub (fbc _))
def q (f:X → ℝ) (x) := KK f x+U x*f x^2
lemma Te.q (h:Te f) : HI (q f) (∫ x,q f x) := hi (h.kk.add (fbU.i h).i)
lemma Te.en (h:Te f) : HI (fun x => KK f x/2+M.potential x*f x^2) (M.energy f) := ⟨(h.kk.div_const 2).add (fbM.i h).i,by simp only [Particles.energy,kinetic,M,molecule,KK,K,D,ee,Finset.sum_div,mul_one]⟩
lemma te (h:M.IsState f) : Te f := ⟨h.1,h.2.1⟩
lemma one (h:M.IsState f) : HI (fun x => f x^2) 1 := ⟨(te h).n.i,h.2.2.2⟩
lemma qe (h:M.IsState f) : HI (q f) (2*(M.energy f-M.groundEnergy)) := by
  convert ((te h).en.add ((one h).mul (-M.groundEnergy))).mul 2 using 1
  --> ⊢ q f = fun x => 2 * (KK f x / 2 + M.potential x * f x ^ 2 + -M.groundEnergy * f x ^ 2)
  · ext x;unfold q U;/-> x : X  ⊢ KK f x + 2 * (M.potential x - M.groundEnergy) * f x ^ 2 = … -/ ring
  --> ⊢ 2 * (M.energy f - M.groundEnergy) = 2 * (M.energy f + -M.groundEnergy * 1)
  · ring
lemma bdd : BddBelow (M.energy '' {f | M.IsState f}) := by
  obtain ⟨C,a⟩ := fbM.2 (1/2) (by norm_num)
  use -C
  rintro _ ⟨f,h,rfl⟩
  obtain ⟨_,_,a,b,c⟩ := a f (te h)
  have := ((hi (te h).kk).mul (1/2)).le ((te h).en.add a) fun x => by nlinarith [b x,neg_abs_le (M.potential x),sq_nonneg (f x)]
  rw [(one h).2] at c;linarith
lemma qm (h:Sm f) (c:ℝ) (x) : q (fun x => c*f x) x=c^2*q f x := by
  have (i:Fin 11) (k:Fin 3) : D (fun _ => c) i k x=0 := by simp [D]
  --> this : ∀ (i : Fin 11) (k : Fin 3), D (fun x => c) i k x = 0
  simp only [q,KK,K,Dm contDiff_const h,this,zero_mul,zero_add,mul_pow,← Finset.mul_sum];/-> ⊢ c ^ 2 * ∑ i, ∑ i_1, D f i i_1 x ^ 2 + U x * (c ^ 2 * f x ^ 2) = c ^ 2 * (∑ i, ∑ k, D f i k x ^ 2 + U x * f x ^ 2) -/ ring
lemma qp (h:Te f) (p:Pauli 6 f) : 0 ≤ ∫ x,q f x := by
  rcases (show 0 ≤ ∫ x,f x^2 by positivity).eq_or_lt with z|z
  --> z : 0 = ∫ (x : X), f x ^ 2
  · have a := (integral_eq_zero_iff_of_nonneg (fun x => sq_nonneg (f x)) h.n.i).1 z.symm
    --> a : (fun x => f x ^ 2) =ᵐ[volume] 0
    have : f=fun _ => 0 := (h.s.continuous.ae_eq_iff_eq volume continuous_const).1 (a.mono (by simp))
    --> this : f = fun x => 0
    simp [this,q,KK,K,D]
  --> z : 0 < ∫ (x : X), f x ^ 2
  let c := (√(∫ x,f x^2))⁻¹
  have s : M.IsState fun x => c*f x := ⟨contDiff_const.mul h.s,h.c.mul_left,fun i j a b x => by simp [p i j a b x],by simp only [mul_pow,integral_const_mul,c,inv_pow,Real.sq_sqrt z.le,inv_mul_cancel₀ z.ne']⟩
  have a := (qe s).2
  --> a : ∫ (x : X), q (fun x => c * f x) x = 2 * ((M.energy fun x => c * f x) - M.groundEnergy)
  have b : M.groundEnergy ≤ _ := csInf_le bdd ⟨_,s,rfl⟩
  --> b : M.groundEnergy ≤ M.energy fun x => c * f x
  simp only [qm h.s,integral_const_mul] at a
  --> a : c ^ 2 * ∫ (a : X), q f a = 2 * ((M.energy fun x => c * f x) - M.groundEnergy)
  exact nonneg_of_mul_nonneg_right (a:=c^2) (by linarith) (by positivity)
lemma cov (L:X ≃L[ℝ] X) (v:X) : ∃ c:ℝ,0<c ∧ ∀ f a,HI f a → HI (fun x => f (L x+v)) (c*a) := by
  haveI := L.isAddHaarMeasure_map (volume:Measure X)
  --> this : (Measure.map (⇑L) volume).IsAddHaarMeasure
  have e := Measure.isAddLeftInvariant_eq_smul (Measure.map L (volume:Measure X)) volume
  --> e : Measure.map (⇑L) volume = (Measure.map (⇑L) volume).addHaarScalarFactor volume • volume
  have p := Measure.addHaarScalarFactor_pos_of_isAddHaarMeasure (Measure.map L (volume:Measure X)) volume
  --> p : 0 < (Measure.map (⇑L) volume).addHaarScalarFactor volume
  generalize Measure.addHaarScalarFactor (Measure.map L (volume:Measure X)) volume=c at e p
  --> c : NNReal;  e : Measure.map (⇑L) volume = c • volume;  p : 0 < c
  have m : MeasurableEmbedding L := L.toHomeomorph.measurableEmbedding
  refine ⟨c,p,fun f a h => ⟨(m.integrable_map_iff (g:=fun x => f (x+v))).1 ?_,?_⟩⟩
  --> f : X → ℝ;  a : ℝ;  h : HI f a  ⊢ Integrable (fun x => f (x + v)) (Measure.map (⇑L) volume)
  · rw [e];/-> ⊢ Integrable (fun x => f (x + v)) (c • volume) -/ exact (h.1.comp_add_right v).smul_measure_nnreal
  --> f : X → ℝ;  a : ℝ;  h : HI f a  ⊢ ∫ (x : X), (fun x => f (L x + v)) x = ↑c * a
  · rw [← m.integral_map (fun x => f (x+v)),e,integral_smul_nnreal_measure,integral_add_right_eq_self,h.2];/-> ⊢ c • a = ↑c * a -/ rfl
lemma Te.af (h:Te f) (L:X ≃L[ℝ] X) (v:X) : Te fun x => f (L x+v) := ⟨h.s.comp (L.contDiff.add contDiff_const),h.c.comp_homeomorph (L.toHomeomorph.trans (Homeomorph.addRight v))⟩
lemma Da (h:Te f) (L:X ≃L[ℝ] X) (v i k x) : D (fun x => f (L x+v)) i k x=fderiv ℝ f (L x+v) (L (ee i k)) :=
  congrArg (fun z : X →L[ℝ] ℝ => z (ee i k)) ((h.s.differentiable (by simp) _).hasFDerivAt.comp x (L.hasFDerivAt.add_const v)).fderiv
def R (i) (x:X) := ∑ j,1/‖x i-x j‖
lemma Ue (x) : U x=(∑ i,R i x)-2*(∑ i,V (x i))+2*(nuclearRepulsion nuclei-M.groundEnergy) := by
  have a (i j:Fin 11) : 1/‖x i-x j‖=(if j < i then 1/‖x i-x j‖ else 0)+(if i<j then 1/‖x j-x i‖ else 0) := by
    rcases lt_trichotomy i j with h|h|h
    --> h : i < j
    · simp [h,h.not_gt,norm_sub_rev]
    --> h : i = j
    · simp [h]
    --> h : j < i
    · simp [h,h.not_gt]
  have b : ∑ i,R i x=_ := Finset.sum_congr rfl fun i _ => Finset.sum_congr rfl fun j _ => a i j
  --> b : ∑ i, R i x = ∑ i, ∑ j, ((if j < i then 1 / ‖x i - x j‖ else 0) + if i < j then 1 / ‖x j - x i‖ else 0)
  simp only [Finset.sum_add_distrib] at b
  --> b : ∑ i, R i x = (∑ x_1, ∑ x_2, if x_2 < x_1 then 1 / ‖x x_1 - x x_2‖ else 0) + ∑ x_1, ∑ x_2, if x_1 < x_2 then 1 / ‖x x_2 - x x_1‖ else 0
  rw [Finset.sum_comm (f:=fun i j => if i<j then 1/‖x j-x i‖ else 0)] at b
  --> b : ∑ i, R i x = … + ∑ y, ∑ x_1, if x_1 < y then 1 / ‖x y - x x_1‖ else 0
  simp only [← Finset.sum_filter,Finset.filter_gt_eq_Iio] at b
  --> b : ∑ i, R i x = ∑ x_1, ∑ x_2 < x_1, 1 / ‖x x_1 - x x_2‖ + ∑ x_1, ∑ x_2 < x_1, 1 / ‖x x_1 - x x_2‖
  simp only [b,U,M,molecule,coulomb,V,Finset.sum_sub_distrib];ring
lemma perm (h:Te f) (s:Equiv.Perm (Fin 11)) : Te (fun x => f (x∘s)) ∧ ((∫ x,q f x)<0 → ∫ x,q (fun x => f (x∘s)) x<0) ∧ ∀ x,x∘s ∉ tsupport f → ∀ i k,D (fun x => f (x∘s)) i k x=0 := by
  let L : X ≃L[ℝ] X := (LinearEquiv.funCongrLeft ℝ Space s).toContinuousLinearEquiv
  have l (x) : L x=x∘s := rfl
  have e (i k) : ee i k∘s=ee (s.symm i) k := by funext j;/-> j : Fin 11  ⊢ (ee i k ∘ ⇑s) j = ee ((Equiv.symm s) i) k j -/ simp [ee,Pi.single_apply,Equiv.eq_symm_apply]
  have d := Da h L 0
  --> d : ∀ (i : Fin 11) (k : Fin 3) (x : X), D (fun x => f (L x + 0)) i k x = (fderiv ℝ f (L x + 0)) (L (ee i k))
  have t := h.af L 0
  --> t : Te fun x => f (L x + 0)
  obtain ⟨c,C,H⟩ := cov L 0
  --> c : ℝ;  C : 0 < c;  H : ∀ (f : X → ℝ) (a : ℝ), HI f a → HI (fun x => f (L x + 0)) (c * a)
  simp only [l,add_zero,e] at d t H
  --> d : ∀ (i : Fin 11) (k : Fin 3) (x : X), D (fun x => f (x ∘ ⇑s)) i k x = (fderiv ℝ f (x ∘ ⇑s)) (ee ((Equiv.symm s) i) k)
  --> t : Te fun x => f (x ∘ ⇑s);  H : ∀ (f : X → ℝ) (a : ℝ), HI f a → HI (fun x => f (x ∘ ⇑s)) (c * a)
  refine ⟨t,fun n => ?_,fun x z i k => (d i k x).trans (Dz z _ _)⟩
  --> n : ∫ (x : X), q f x < 0  ⊢ ∫ (x : X), q (fun x => f (x ∘ ⇑s)) x < 0
  have (x:X) : q (fun x => f (x∘s)) x=q f (x∘s) := by
    have r (i) : R i (x∘s)=R (s i) x := Equiv.sum_comp s fun j => 1/‖x (s i)-x j‖
    have k : KK (fun x => f (x∘s)) x=KK f (x∘s) := by
      simp only [KK,K,d];/-> ⊢ ∑ i, ∑ x_1, (fderiv ℝ f (x ∘ ⇑s)) (ee ((Equiv.symm s) i) x_1) ^ 2 = ∑ i, ∑ k, D f i k (x ∘ ⇑s) ^ 2 -/ exact Equiv.sum_comp s.symm fun i => K f i (x∘s)
    simp only [q,k,Ue,r,Function.comp_apply,Equiv.sum_comp s (fun i => R i x),Equiv.sum_comp s (fun i => V (x i))]
  simp only [this,(H _ _ h.q).2];/-> ⊢ c * ∫ (x : X), q f x < 0 -/ exact mul_neg_of_pos_of_neg C n
def PP (i:Fin 11) (f:X → ℝ) := ∀ a b,a≠i → b≠i → a≠b → (a.val<6 ↔ b.val<6) → ∀ x,f (x∘Equiv.swap a b)= -f x
open Equiv in
lemma anti {i} (p:PP i f) : Pauli 6 fun x => ∑ j:Fin 11 with (j.val<6 ↔ i.val<6),(if j=i then 1 else -1)*f (x∘swap i j) := by
  intro a b n s x
  --> a b : Fin 11;  n : a ≠ b;  s : ↑a < 6 ↔ ↑b < 6;  x : Fin 11 → Space
  --> ⊢ (fun x => …) (x ∘ ⇑(swap a b)) = -(fun x => ∑ j with ↑j < 6 ↔ ↑i < 6, (if j = i then 1 else -1) * f (x ∘ ⇑(swap i j))) x
  rw [← Finset.sum_neg_distrib]
  --> ⊢ … = ∑ x_1 with ↑x_1 < 6 ↔ ↑i < 6, -((if x_1 = i then 1 else -1) * f (x ∘ ⇑(swap i x_1)))
  refine Finset.sum_equiv (swap a b) (by intro j;simp only [Finset.mem_filter,Finset.mem_univ,true_and];grind) fun j J => ?_
  --> j : Fin 11;  J : j ∈ {j | ↑j < 6 ↔ ↑i < 6}
  --> ⊢ (if j = i then 1 else -1) * f ((x ∘ ⇑(swap a b)) ∘ ⇑(swap i j)) = -((if (swap a b) j = i then 1 else -1) * f (x ∘ ⇑(swap i ((swap a b) j))))
  replace J := (Finset.mem_filter.1 J).2
  --> J : ↑j < 6 ↔ ↑i < 6
  have key (b) (n:i≠b) (s:i.val<6 ↔ b.val<6) : (if j=i then 1 else -1)*f ((x∘swap i b)∘swap i j)= -((if swap i b j=i then 1 else -1)*f (x∘swap i (swap i b j))) := by
    by_cases e:j=i
    --> e : j = i
    · simp [e,n.symm]
    --> e : ¬j = i
    by_cases e':j=b
    --> e' : j = b
    · simp [e',n.symm,Function.comp_def]
    --> e' : ¬j = b
    have : (x∘swap i b)∘swap i j=(x∘swap i j)∘swap b j := by funext k;apply congrArg x;/-> k : Fin 11  ⊢ (swap i b) ((swap i j) k) = (swap i j) ((swap b j) k) -/ grind
    rw [this,p b j n.symm e (Ne.symm e') (by omega),swap_apply_of_ne_of_ne e e'];/-> ⊢ (if j = i then 1 else -1) * -f (x ∘ ⇑(swap i j)) = -((if j = i then 1 else -1) * f (x ∘ ⇑(swap i j))) -/ ring
  by_cases A:a=i
  --> A : a = i
  · subst A;/-> p : PP a f;  J : ↑j < 6 ↔ ↑a < 6;  key : ∀ (b : Fin 11), a ≠ b → (↑a < 6 ↔ ↑b < 6) → (if j = a then 1 else -1) * f ((x ∘ ⇑(swap a b)) ∘ ⇑(swap a j)) = -((if (swap a b) j = a then 1 else -1) * f (x ∘ ⇑(swap a ((swap a b) j))))  ⊢ (if j = a then 1 else -1) * f ((x ∘ ⇑(swap a b)) ∘ ⇑(swap a j)) = -((if (swap a b) j = a then 1 else -1) * f (x ∘ ⇑(swap a ((swap a b) j)))) -/ exact key b n s
  --> A : ¬a = i
  by_cases B:b=i
  --> B : b = i
  · subst B;rw [swap_comm a];/-> p : PP b f;  J : ↑j < 6 ↔ ↑b < 6;  key : ∀ (b_1 : Fin 11), b ≠ b_1 → (↑b < 6 ↔ ↑b_1 < 6) → (if j = b then 1 else -1) * f ((x ∘ ⇑(swap b b_1)) ∘ ⇑(swap b j)) = -((if (swap b b_1) j = b then 1 else -1) * f (x ∘ ⇑(swap b ((swap b b_1) j))));  A : ¬a = b  ⊢ (if j = b then 1 else -1) * f ((x ∘ ⇑(swap b a)) ∘ ⇑(swap b j)) = -((if (swap b a) j = b then 1 else -1) * f (x ∘ ⇑(swap b ((swap b a) j)))) -/ exact key a n.symm s.symm
  --> B : ¬b = i
  clear key
  have : (x∘swap a b)∘swap i j=(x∘swap i (swap a b j))∘swap a b := by
    funext k;apply congrArg x
    --> k : Fin 11  ⊢ (swap a b) ((swap i j) k) = (swap i ((swap a b) j)) ((swap a b) k)
    rw [(swap a b).injective.map_swap,swap_apply_of_ne_of_ne (Ne.symm A) (Ne.symm B)]
  have e : swap a b j=i ↔ j=i := by clear this;grind
  rw [this,p a b A B n s];/-> ⊢ (if j = i then 1 else -1) * -f (x ∘ ⇑(swap i ((swap a b) j))) = … -/ simp only [e,mul_neg]
lemma far {i} (h:Te f) (p:PP i f) (F:∀ x∈tsupport f,∀ j,j≠i → ‖x j‖<‖x i‖) : 0 ≤ ∫ x,q f x := by
  by_contra! n
  --> n : ∫ (x : X), q f x < 0  ⊢ False
  let S := Finset.univ.filter fun j:Fin 11 => (j.val<6 ↔ i.val<6)
  let G := fun j (x:X) => (if j=i then 1 else -1)*f (x∘Equiv.swap i j)
  have P := fun j => perm h (Equiv.swap i j)
  --> P : ∀ (j : Fin 11), (Te fun x => f (x ∘ ⇑(Equiv.swap i j))) ∧ (∫ (x : X), q f x < 0 → ∫ (x : X), q (fun x => f (x ∘ ⇑(Equiv.swap i j))) x < 0) ∧ ∀ (x : Fin 11 → Space), x ∘ ⇑(Equiv.swap i j) ∉ tsupport f → ∀ (i_1 : Fin 11) (k : Fin 3), D (fun x => f (x ∘ ⇑(Equiv.swap i j))) i_1 k x = 0
  have t (j) : Te (G j) := (P j).1.mul contDiff_const
  have T : Te fun x => ∑ j∈S,G j x := by
    rw [← Finset.sum_fn];/-> ⊢ Te (∑ c ∈ S, G c) -/ exact Finset.sum_induction _ Te (fun _ _ a b => ⟨a.s.add b.s,a.c.add b.c⟩) ⟨contDiff_const,.zero⟩ fun j _ => t j
  have d (a k x) : D (fun x => ∑ j∈S,G j x) a k x=∑ j∈S,D (G j) a k x := (Dl T.s a k x).unique (HasDerivAt.fun_sum fun j _ => Dl (t j).s a k x)
  have e (x) : q (fun x => ∑ j∈S,G j x) x=∑ j∈S,q (G j) x := by
    have k (v:Fin 11 → ℝ) (z:∀ j,x∘Equiv.swap i j ∉ tsupport f → v j=0) : (∑ j∈S,v j)^2=∑ j∈S,v j^2 := by
      have l (a b) (A:v a≠0) (B:b≠a) : ‖x b‖<‖x a‖ := by
        simpa using F _ (not_not.1 (mt (z a) A)) (Equiv.swap i a b) (by simpa [Equiv.swap_apply_eq_iff] using B)
      simp only [sq,Finset.sum_mul_sum]
      --> ⊢ ∑ i ∈ S, ∑ j ∈ S, v i * v j = ∑ x ∈ S, v x * v x
      refine Finset.sum_congr rfl fun a A => Finset.sum_eq_single_of_mem a A fun b _ B => ?_
      --> a : Fin 11;  A : a ∈ S;  b : Fin 11;  x✝ : b ∈ S;  B : b ≠ a  ⊢ v a * v b = 0
      by_contra N
      --> N : ¬v a * v b = 0  ⊢ False
      exact (l a b (left_ne_zero_of_mul N) B).not_gt (l b a (right_ne_zero_of_mul N) B.symm)
    have a := k (fun j => G j x) fun j z => by simp [G,image_eq_zero_of_notMem_tsupport z]
    --> a : (∑ j ∈ S, G j x) ^ 2 = ∑ j ∈ S, G j x ^ 2
    have b (a c) := k (fun j => D (G j) a c x) fun j z => by
      --> a : Fin 11;  c : Fin 3;  j : Fin 11;  z : x ∘ ⇑(Equiv.swap i j) ∉ tsupport f  ⊢ D (G j) a c x = 0
      simp only [G];rw [Dm contDiff_const (P j).1.s,(P j).2.2 x z];/-> ⊢ D (fun x => if j = i then 1 else -1) a c x * f (x ∘ ⇑(Equiv.swap i j)) + (if j = i then 1 else -1) * 0 = 0 -/ simp [D]
    --> b : ∀ (a : Fin 11) (c : Fin 3), (∑ j ∈ S, D (G j) a c x) ^ 2 = ∑ j ∈ S, D (G j) a c x ^ 2
    simp only [q,KK,K,d,a,b,Finset.sum_add_distrib,Finset.mul_sum,Finset.sum_comm (s:=Finset.univ) (t:=S)]
  have a := qp T (anti p)
  --> a : 0 ≤ ∫ (x : X), q (fun x => ∑ j ∈ S, G j x) x
  simp only [e,(his S fun j => (t j).q).2] at a
  --> a : 0 ≤ ∑ i ∈ S, ∫ (x : X), q (G i) x
  refine a.not_gt (Finset.sum_neg (fun j _ => ?_) ⟨i,by simp [S]⟩)
  --> j : Fin 11;  x✝ : j ∈ S  ⊢ ∫ (x : X), q (G j) x < 0
  simp only [G,qm (P j).1.s,integral_const_mul]
  --> ⊢ (if j = i then 1 else -1) ^ 2 * ∫ (a : X), q (fun x => f (x ∘ ⇑(Equiv.swap i j))) a < 0
  exact mul_neg_of_pos_of_neg (by split_ifs <;> norm_num) ((P j).2.1 n)
def Ur (i x) := U x-2*R i x+2*V (x i)
lemma Vp (y) : 0 ≤ V y := by simp only [V,nuclei,List.map,List.sum_cons,List.sum_nil];positivity
lemma fbr (i) : FB (Ur i) := by
  have r : FB (R i) := fbs _ _ fun j _ => by
    --> j : Fin 11;  x✝ : j ∈ Finset.univ  ⊢ FB fun x => 1 / ‖x i - x j‖
    by_cases h:j=i
    --> h : j = i
    · simpa [h] using fbc 0
    --> h : ¬j = i
    · exact (cp h).fb 1
  have v : FB fun x => V (x i) := by
    unfold V
    --> ⊢ FB fun x => (List.map (fun n => n.1 / ‖x i - n.2‖) nuclei).sum
    induction nuclei with
    --> ⊢ FB fun x => (List.map (fun n => n.1 / ‖x i - n.2‖) []).sum
    | nil => exact fbc 0
    --> a : ℝ × Space;  l : List (ℝ × Space);  h : FB fun x => (List.map (fun n => n.1 / ‖x i - n.2‖) l).sum
    --> ⊢ FB fun x => (List.map (fun n => n.1 / ‖x i - n.2‖) (a :: l)).sum
    | cons a l h => exact ((ce i a.2).fb a.1).add h
  unfold Ur;simp only [two_mul];/-> ⊢ FB fun x => U x - (R i x + R i x) + (V (x i) + V (x i)) -/ exact (fbU.sub (r.add r)).add (v.add v)
lemma Uri (i) (x y:X) (h:∀ j,j≠i → x j=y j) : Ur i x=Ur i y := by
  simp only [Ur,Ue,R,Fin.sum_univ_succAbove _ i,Finset.sum_add_distrib,h _ (Fin.succAbove_ne i _),sub_self,norm_sub_rev (x i),norm_sub_rev (y i),norm_zero];ring
lemma rest {i} (h:Te f) (p:PP i f) : ∃ a,0 ≤ a ∧ HI (fun x => KK f x-K f i x+Ur i x*f x^2) a := by
  obtain ⟨a,A⟩ : ∃ a,HI (fun x => KK f x-K f i x+Ur i x*f x^2) a := ⟨_,hi ((h.kk.sub (h.k i).i).add ((fbr i).i h).i)⟩
  refine ⟨a,?_,A⟩
  --> ⊢ 0 ≤ a
  obtain ⟨B,B0,hB⟩ := h.c.isBounded.exists_pos_norm_le
  --> B : ℝ;  B0 : B > 0;  hB : ∀ x ∈ tsupport f, ‖x‖ ≤ B
  obtain ⟨v,hv⟩ := exists_norm_eq Space (show 0 ≤ 2*B+1 by positivity)
  --> v : Space;  hv : ‖v‖ = 2 * B + 1
  have key (e:ℝ) (E:0<e) (E1:e ≤ 1) : 0 ≤ a+e^2*(∫ x,K f i x)+22*e*∫ x,f x^2 := by
    let L : X ≃L[ℝ] X := (LinearEquiv.piCongrRight fun j:Fin 11 => LinearEquiv.smulOfNeZero ℝ Space (if j=i then e else 1) (by split_ifs <;> positivity)).toContinuousLinearEquiv
    have l (x j) : L x j=(if j=i then e else 1)•x j := rfl
    let w : X := Pi.single i v
    have o (x j) (J:j≠i) : (L x+w) j=x j := by simp [l,w,J]
    have t := h.af L w
    --> t : Te fun x => f (L x + w)
    have gap (x) (z:L x+w∈tsupport f) (j) (J:j≠i) : 1 ≤ e*(‖x i‖-‖x j‖) := by
      have b := fun j => (norm_le_pi_norm _ j).trans (hB _ z)
      --> b : ∀ (j : Fin 11), ‖(L x + w) j‖ ≤ B
      have c := b j
      --> c : ‖(L x + w) j‖ ≤ B
      rw [o x j J] at c
      --> c : ‖x j‖ ≤ B
      have d : ‖e•x i+v‖ ≤ B := by simpa [l,w] using b i
      have k := norm_sub_le (e•x i+v) (e•x i)
      --> k : ‖e • x i + v - e • x i‖ ≤ ‖e • x i + v‖ + ‖e • x i‖
      simp [norm_smul,abs_of_pos E] at k
      --> k : ‖v‖ ≤ ‖e • x i + v‖ + e * ‖x i‖
      nlinarith [norm_nonneg (x j)]
    have P := far (i:=i) t (fun a b A B n s x => by
      --> A✝ : HI (fun x => KK f x - K f i x + Ur i x * f x ^ 2) a✝;  B0 : B✝ > 0
      --> hB : ∀ x ∈ tsupport f, ‖x‖ ≤ B✝;  hv : ‖v‖ = 2 * B✝ + 1;  a b : Fin 11;  A : a ≠ i;  B : b ≠ i
      --> n : a ≠ b;  s : ↑a < 6 ↔ ↑b < 6;  x : Fin 11 → Space
      --> ⊢ f (L (x ∘ ⇑(Equiv.swap a b)) + w) = -f (L x + w)
      beta_reduce
      rw [← p a b A B n s];congr 1;funext j
      --> j : Fin 11  ⊢ (L (x ∘ ⇑(Equiv.swap a b)) + w) j = ((L x + w) ∘ ⇑(Equiv.swap a b)) j
      have : Equiv.swap a b j=i ↔ j=i := by rw [Equiv.swap_apply_eq_iff,Equiv.swap_apply_of_ne_of_ne A.symm B.symm]
      simp [l,w,Pi.single_apply,this]) (fun x z j J => by
      --> x : X;  z : x ∈ tsupport fun x => f (L x + w);  j : Fin 11;  J : j ≠ i  ⊢ ‖x j‖ < ‖x i‖
      have := gap x (tsupport_comp_subset_preimage f (f:=fun x => L x+w) (by fun_prop) z) j J
      --> this : 1 ≤ e * (‖x i‖ - ‖x j‖)
      nlinarith)
    --> P : 0 ≤ ∫ (x : X), q (fun x => f (L x + w)) x
    obtain ⟨c,C,H⟩ := cov L w
    --> c : ℝ;  C : 0 < c;  H : ∀ (f : X → ℝ) (a : ℝ), HI f a → HI (fun x => f (L x + w)) (c * a)
    refine nonneg_of_mul_nonneg_right (P.trans (t.q.le (H _ _ ((A.add ((hi (h.k i).i).mul (e^2))).add ((hi h.n.i).mul (22*e)))) fun x => ?_)) C
    --> x : X
    --> ⊢ q (fun x => f (L x + w)) x ≤ KK f (L x + w) - K f i (L x + w) + Ur i (L x + w) * f (L x + w) ^ 2 + e ^ 2 * K f i (L x + w) + 22 * e * f (L x + w) ^ 2
    have le (j k) : L (ee j k)=(if j=i then e else 1)•ee j k := by
      funext m;rw [l,Pi.smul_apply];/-> m : Fin 11  ⊢ (if m = i then e else 1) • ee j k m = (if j = i then e else 1) • ee j k m -/ by_cases z:m=j <;> simp [ee,z]
    have k (j) : K (fun x => f (L x+w)) j x=K f j (L x+w)+if j=i then (e^2-1)*K f j (L x+w) else 0 := by
      simp only [K,Da h,le,map_smul,smul_eq_mul,mul_pow,← Finset.mul_sum]
      --> ⊢ (if j = i then e else 1) ^ 2 * ∑ i, (fderiv ℝ f (L x + w)) (ee j i) ^ 2 = ∑ k, D f j k (L x + w) ^ 2 + if j = i then (e ^ 2 - 1) * ∑ k, D f j k (L x + w) ^ 2 else 0
      unfold D;/-> ⊢ … = ∑ k, (fderiv ℝ f (L x + w)) (ee j k) ^ 2 + if j = i then (e ^ 2 - 1) * ∑ k, (fderiv ℝ f (L x + w)) (ee j k) ^ 2 else 0 -/ split_ifs <;> ring
    simp only [q,KK,k,Finset.sum_add_distrib,Finset.sum_ite_eq',Finset.mem_univ,if_true,Uri i _ _ (o x)]
    --> ⊢ ∑ x_1, K f x_1 (L x + w) + (e ^ 2 - 1) * K f i (L x + w) + U x * f (L x + w) ^ 2 ≤ ∑ x_1, K f x_1 (L x + w) - K f i (L x + w) + Ur i x * f (L x + w) ^ 2 + e ^ 2 * K f i (L x + w) + 22 * e * f (L x + w) ^ 2
    by_cases z:L x+w∈tsupport f
    --> z : L x + w ∈ tsupport f
    · have r : R i x ≤ ∑ _j:Fin 11,e := Finset.sum_le_sum fun j _ => by
        --> j : Fin 11;  x✝ : j ∈ Finset.univ  ⊢ 1 / ‖x i - x j‖ ≤ e
        by_cases J:j=i
        --> J : j = i
        · simp [J,E.le]
        --> J : ¬j = i
        exact div_le_of_le_mul₀ (norm_nonneg _) E.le ((gap x z j J).trans (by gcongr;/-> ⊢ ‖x i‖ - ‖x j‖ ≤ ‖x i - x j‖ -/ exact norm_sub_norm_le _ _))
      simp at r
      --> r : R i x ≤ 11 * e
      have : U x ≤ Ur i x+22*e := by unfold Ur;/-> ⊢ U x ≤ U x - 2 * R i x + 2 * V (x i) + 22 * e -/ linarith [Vp (x i)]
      linear_combination f (L x+w)^2*this
    --> z : L x + w ∉ tsupport f
    · rw [image_eq_zero_of_notMem_tsupport z];/-> ⊢ … + U x * 0 ^ 2 ≤ … + Ur i x * 0 ^ 2 + e ^ 2 * K f i (L x + w) + 22 * e * 0 ^ 2 -/ linarith
  simpa using ge_of_tendsto' ((((dt.pow 2).mul_const _).const_add a).add ((dt.const_mul 22).mul_const _)) fun n => key _ (dp n) (by unfold de;rw [div_le_one (by positivity)];/-> n : ℕ  ⊢ 1 ≤ ↑n + 1 -/ simp)
def bil (g f:X → ℝ) (x) := g x*q f x+∑ i,∑ k,D g i k x*D f i k x*f x
lemma EL (G:Sm g) (sy:∀ (s:Equiv.Perm (Fin 11)) x,g (x∘s)=g x) (B:ℝ) (b:∀ x,g x^2 ≤ B) (b':∀ x,KK g x ≤ B) : ∃ e>0,∀ f,M.IsState f → M.energy f ≤ M.groundEnergy+e → ∃ a,a ≤ 0.001 ∧ HI (bil g f) a := by
  have B0 := (sq_nonneg _).trans (b 0)
  --> B0 : 0 ≤ B
  obtain ⟨C,H⟩ := fbU.2 (1/2) (by norm_num)
  --> C : ℝ
  --> H : ∀ (f : X → ℝ), Te f → ∃ g a, HI g a ∧ (∀ (x : X), |U x| * f x ^ 2 ≤ g x) ∧ a ≤ (1 / 2 * ∫ (x : X), KK f x) + C * ∫ (x : X), f x ^ 2
  obtain ⟨t,T,tt⟩ := exists_pos_mul_lt (show (0:ℝ)<0.001 by norm_num) (B*(6*C+12))
  --> t : ℝ;  T : 0 < t;  tt : B * (6 * C + 12) * t < 1e-3
  refine ⟨min 1 (t/2000),by positivity,fun f s E => ?_⟩
  --> f : (Fin 11 → Space) → ℝ;  s : M.IsState f;  E : M.energy f ≤ M.groundEnergy + min 1 (t / 2000)
  have h := te s
  --> h : Te f
  have e1 := min_le_left 1 (t/2000)
  --> e1 : min 1 (t / 2000) ≤ 1
  have e2 := min_le_right 1 (t/2000)
  --> e2 : min 1 (t / 2000) ≤ t / 2000
  obtain ⟨m,a,A,c,d⟩ := H f h
  --> m : X → ℝ;  a : ℝ;  A : HI m a;  c : ∀ (x : X), |U x| * f x ^ 2 ≤ m x
  --> d : a ≤ (1 / 2 * ∫ (x : X), KK f x) + C * ∫ (x : X), f x ^ 2
  rw [(one s).2] at d
  --> d : a ≤ (1 / 2 * ∫ (x : X), KK f x) + C * 1
  have k := (hi h.kk).le ((qe s).add A) fun x => by unfold q;/-> x : X  ⊢ KK f x ≤ KK f x + U x * f x ^ 2 + m x -/ nlinarith only [c x,neg_abs_le (U x),sq_nonneg (f x)]
  --> k : ∫ (x : X), KK f x ≤ 2 * (M.energy f - M.groundEnergy) + a
  have I : Integrable (bil g f) := by
    refine Integrable.add ?_ (integrable_finset_sum _ fun i _ => integrable_finset_sum _ fun k _ => ni h.s.continuous h.c _ ((Dc G i k).mul (Dc h.s i k)))
    --> ⊢ Integrable (fun x => g x * q f x) volume
    simp only [q,KK,mul_add,Finset.mul_sum]
    --> ⊢ Integrable (fun x => ∑ i, g x * K f i x + g x * (U x * f x ^ 2)) volume
    exact (integrable_finset_sum _ fun i _ => h.k i _ G.continuous).add (fbU.i h _ G.continuous)
  refine ⟨_,?_,hi I⟩
  --> ⊢ ∫ (x : X), bil g f x ≤ 1e-3
  have S : Sm fun x => 1-t*g x := contDiff_const.sub (contDiff_const.mul G)
  have dd (i k x) := (Dl S i k x).unique (((Dl G i k x).const_mul t).const_sub 1)
  --> dd : ∀ (i : Fin 11) (k : Fin 3) (x : X), D (fun x => 1 - t * g x) i k x = -(t * D g i k x)
  have P := qp (h.mul S) fun i j a b x => by simp only [sy,s.2.2.1 i j a b x,mul_neg]
  --> P : 0 ≤ ∫ (x : X), q (fun x => (1 - t * g x) * f x) x
  have L := (h.mul S).q.le (((qe s).add ((hi I).mul (-2*t))).add (((((hi h.kk).add (one s)).mul 2).add A).mul (t^2*B))) fun x => by
    --> x : X
    --> ⊢ q (fun x => (1 - t * g x) * f x) x ≤ q f x + -2 * t * bil g f x + t ^ 2 * B * (2 * (KK f x + f x ^ 2) + m x)
    have u : KK (fun x => (1-t*g x)*f x) x ≤ ∑ i,∑ k,((1-2*t*g x+2*t^2*g x^2)*D f i k x^2+(-2*t)*(D g i k x*D f i k x*f x)+(2*t^2*f x^2)*D g i k x^2) := by
      refine Finset.sum_le_sum fun i _ => Finset.sum_le_sum fun k _ => ?_
      --> i : Fin 11;  x✝¹ : i ∈ Finset.univ;  k : Fin 3;  x✝ : k ∈ Finset.univ
      --> ⊢ D (fun x => (1 - t * g x) * f x) i k x ^ 2 ≤ … + 2 * t ^ 2 * f x ^ 2 * D g i k x ^ 2
      rw [Dm S h.s,dd]
      --> ⊢ (-(t * D g i k x) * f x + (1 - t * g x) * D f i k x) ^ 2 ≤ …
      linear_combination sq_nonneg (t*(g x*D f i k x-f x*D g i k x))
    simp only [Finset.sum_add_distrib,← Finset.mul_sum] at u
    --> u : KK (fun x => (1 - t * g x) * f x) x ≤ … * ∑ i, ∑ i_1, D f i i_1 x ^ 2 + -2 * t * ∑ i, ∑ i_1, D g i i_1 x * D f i i_1 x * f x + 2 * t ^ 2 * f x ^ 2 * ∑ i, ∑ i_1, D g i i_1 x ^ 2
    have v := mul_le_mul_of_nonneg_right (b x) (KKp f x)
    --> v : g x ^ 2 * KK f x ≤ B * KK f x
    have w := b' x
    --> w : KK g x ≤ B
    simp only [bil,q,KK,K] at u v w ⊢
    --> u : ∑ i, ∑ k, D (fun x => (1 - t * g x) * f x) i k x ^ 2 ≤ …
    --> v : g x ^ 2 * ∑ i, ∑ k, D f i k x ^ 2 ≤ B * ∑ i, ∑ k, D f i k x ^ 2;  w : ∑ i, ∑ k, D g i k x ^ 2 ≤ B
    --> ⊢ ∑ i, ∑ k, D (fun x => (1 - t * g x) * f x) i k x ^ 2 + U x * ((1 - t * g x) * f x) ^ 2 ≤ ∑ i, ∑ k, D f i k x ^ 2 + U x * f x ^ 2 + -2 * t * (g x * (∑ i, ∑ k, D f i k x ^ 2 + U x * f x ^ 2) + ∑ i, ∑ k, D g i k x * D f i k x * f x) + t ^ 2 * B * (2 * (∑ i, ∑ k, D f i k x ^ 2 + f x ^ 2) + m x)
    linear_combination u+2*t^2*v+2*t^2*f x^2*w+t^2*g x^2*f x^2*le_abs_self (U x)+t^2*|U x| *f x^2*b x+t^2*B*c x
  --> L : ∫ (x : X), q (fun x => (1 - t * g x) * f x) x ≤ (2 * (M.energy f - M.groundEnergy) + -2 * t * ∫ (x : X), bil g f x) + t ^ 2 * B * (2 * ((∫ (x : X), KK f x) + 1) + a)
  have z : 2*((∫ x,KK f x)+1)+a ≤ 6*C+12 := by linarith only [k,d,E,e1]
  apply le_of_mul_le_mul_left _ T
  --> ⊢ t * ∫ (x : X), bil g f x ≤ t * 1e-3
  linear_combination (P+L+t^2*B*z+t*tt.le)/2+E+e2
inductive Ex | c (q:ℚ) | s | y | a (p q:Ex) | m (p q:Ex)
infixl:65 " +' " => Ex.a
infixl:70 " *' " => Ex.m
def Ex.v : Ex → ℝ → ℝ
  | .c q,_ => q | .s,t => t | .y,t => 1/(t+3) | .a p q,t => p.v t+q.v t | .m p q,t => p.v t*q.v t
def Ex.d : Ex → Ex
  | .c _ => .c 0 | .s => .c 1 | .y => .c (-1) *' .y *' .y | .a p q => p.d +' q.d | .m p q => p.d *' q +' p *' q.d
lemma Ex.ra (p:Ex) : Ra p.v p.d.v := by
  induction p with
  --> q : ℚ  ⊢ Ra (c q).v (c q).d.v
  | c q => exact fun s _ => ⟨contDiffAt_const,by simpa [Ex.d,Ex.v] using hasDerivAt_const s (q:ℝ)⟩
  --> ⊢ Ra s.v s.d.v
  | s => exact fun s _ => ⟨contDiffAt_id,by simpa [Ex.d,Ex.v] using hasDerivAt_id' s⟩
  --> ⊢ Ra y.v y.d.v
  | y => exact fun s S => ⟨(rinv 1 three_pos s S).1,(rinv 1 three_pos s S).2.congr_deriv (by simp [Ex.d,Ex.v];/-> s : ℝ;  S : 0 ≤ s  ⊢ -1 / (s + 3) ^ 2 = -((s + 3)⁻¹ * (s + 3)⁻¹) -/ field_simp)⟩
  --> q : Ex;  a : Ra p.v p.d.v;  b : Ra q.v q.d.v  ⊢ Ra (p +' q).v (p +' q).d.v
  | a p q a b => exact a.add b
  --> q : Ex;  a : Ra p.v p.d.v;  b : Ra q.v q.d.v  ⊢ Ra (p *' q).v (p *' q).d.v
  | m p q a b => exact a.mul b
def GG (w c:Ex) := w *' c +' .c (-1) *' w.d
def F0 (w c:Ex) := .c 3 *' GG w c +' .s *' (.c 2 *' (GG w c).d +' .c (-1) *' w *' c *' c)
def FF (w c:Ex) (b:ℚ) := .c (b*(1-b)) *' w +' .s *' (.c (-2*b) *' GG w c +' F0 w c)
lemma radial {i u} (C:Ce i u) (h:Te f) (w c:Ex) (b:ℚ) (W:∀ s,0 ≤ s → 0 ≤ w.v s) : ∃ a,0 ≤ a ∧ HI (fun x => w.v (‖u x‖^2)*K f i x+2*w.d.v (‖u x‖^2)*f x*dot f i (u x) x-(FF w c b).v (‖u x‖^2)/‖u x‖^2*f x^2) a := by
  let s := fun x => ‖u x‖^2
  have co (p:Ex) := (C.sm p.ra).continuous
  --> co : ∀ (p : Ex), Continuous fun x => p.v (‖u x‖ ^ 2)
  have I (p:Ex) := h.n _ (co p)
  --> I : ∀ (p : Ex), Integrable (fun x => p.v (‖u x‖ ^ 2) * (fun x => f x ^ 2) x) volume
  have J := h.ni (C.hardy h).1 _ (co w)
  --> J : Integrable (fun x => w.v (‖u x‖ ^ 2) * (fun x => 1 / ‖u x‖ ^ 2 * f x ^ 2) x) volume
  let A := fun x => w.v (s x)*K f i x+2*w.d.v (s x)*f x*dot f i (u x) x-(F0 w c).v (s x)*f x^2
  let B := fun x => 2*b*((GG w c).v (s x)*f x^2)-3*b*(w.v (s x)*(1/s x*f x^2))
  let E := fun x => b*(2+b)*(w.v (s x)*(1/s x*f x^2))
  have a : Integrable A := ((h.k i _ (co w)).add (ic ((C.ibp w.d.ra h).1.sub (I (.c 3 *' w.d +' .c 2 *' .s *' w.d.d))) (by intro x;simp [Ex.v,s]))).sub (I _)
  have bb : Integrable B := ((I _).const_mul _).sub (J.const_mul _)
  have e : Integrable E := J.const_mul _
  have lim {g:X → ℝ} (G:Integrable g) (k:ℕ) : (∀ n,Integrable fun x => (s x/(s x+de n))^k*g x) ∧ Tendsto (fun n => ∫ x,(s x/(s x+de n))^k*g x) atTop (𝓝 (∫ x,g x)) := by
    have ms : Measurable s := (co .s).measurable
    have m (n) : AEStronglyMeasurable (fun x => (s x/(s x+de n))^k*g x) volume := ((ms.div (ms.add_const _)).pow_const k).aestronglyMeasurable.mul G.1
    have l (n) : ∀ᵐ x,‖(s x/(s x+de n))^k*g x‖ ≤ ‖g x‖ := .of_forall fun x => by
      --> n : ℕ;  x : X  ⊢ ‖(s x / (s x + de n)) ^ k * g x‖ ≤ ‖g x‖
      have := dp n
      --> this : 0 < de n
      rw [norm_mul,Real.norm_of_nonneg (by positivity)]
      --> ⊢ (s x / (s x + de n)) ^ k * ‖g x‖ ≤ ‖g x‖
      exact mul_le_of_le_one_left (norm_nonneg _) (pow_le_one₀ (by positivity) ((div_le_one (by positivity)).2 (by linarith)))
    refine ⟨fun n => G.mono (m n) (l n),tendsto_integral_of_dominated_convergence _ m G.norm l (C.z.mono fun x z => ?_)⟩
    --> x : X;  z : u x ≠ 0  ⊢ Tendsto (fun n => (s x / (s x + de n)) ^ k * g x) atTop (𝓝 (g x))
    have z : s x≠0 := by simpa [s] using z
    simpa [z] using (((tendsto_const_nhds (x:=s x)).div (dt.const_add (s x)) (by simpa using z)).pow k).mul_const (g x)
  have H := ((hi a).add (hi bb)).add (hi e)
  --> H : HI (fun x => A x + B x + E x) (((∫ (x : X), A x) + ∫ (x : X), B x) + ∫ (x : X), E x)
  refine ⟨_,ge_of_tendsto' (((lim bb 1).2.const_add (∫ x,A x)).add (lim e 2).2) fun n => ?_,?_⟩
  --> n : ℕ
  --> ⊢ 0 ≤ ((∫ (x : X), A x) + ∫ (x : X), (s x / (s x + de n)) ^ 1 * B x) + ∫ (x : X), (s x / (s x + de n)) ^ 2 * E x
  · have := ((C.ibp ((w.ra.mul (rinv b (dp n))).add (GG w c).ra) h).mul (-1)).ae (((hi a).add (hi ((lim bb 1).1 n))).add (hi ((lim e 2).1 n))) (C.z.mono fun x z => by
      --> x : X;  z : u x ≠ 0
      --> ⊢ -1 * ((3 * (w.v (‖u x‖ ^ 2) * (↑b / (‖u x‖ ^ 2 + de n)) + (GG w c).v (‖u x‖ ^ 2)) + 2 * ‖u x‖ ^ 2 * (w.d.v (‖u x‖ ^ 2) * (↑b / (‖u x‖ ^ 2 + de n)) + w.v (‖u x‖ ^ 2) * (-↑b / (‖u x‖ ^ 2 + de n) ^ 2) + (GG w c).d.v (‖u x‖ ^ 2))) * f x ^ 2 + 2 * (w.v (‖u x‖ ^ 2) * (↑b / (‖u x‖ ^ 2 + de n)) + (GG w c).v (‖u x‖ ^ 2)) * f x * dot f i (u x) x) ≤ A x + (s x / (s x + de n)) ^ 1 * B x + (s x / (s x + de n)) ^ 2 * E x
      have := dp n
      --> this : 0 < de n
      have z := norm_pos_iff.2 z
      --> z : 0 < ‖u x‖
      refine sub_nonneg.1 ((mul_nonneg (W (s x) (sq_nonneg _)) (sqr f i (u x) x ((b/(s x+de n)+c.v (s x))*f x))).trans_eq ?_)
      simp only [A,B,E,s,F0,GG,Ex.v,Ex.d];push_cast;field_simp;ring)
    --> this : -1 * 0 ≤ ((∫ (x : X), A x) + ∫ (x : X), (s x / (s x + de n)) ^ 1 * B x) + ∫ (x : X), (s x / (s x + de n)) ^ 2 * E x
    simpa using this
  --> ⊢ HI … (((∫ (x : X), A x) + ∫ (x : X), B x) + ∫ (x : X), E x)
  · have cg {f g:X → ℝ} {a} (h:HI f a) (e:f=ᵐ[volume] g) : HI g a := ⟨h.1.congr e,(integral_congr_ae e).symm.trans h.2⟩
    refine cg H (C.z.mono fun x z => ?_)
    --> x : X;  z : u x ≠ 0  ⊢ (fun x => A x + B x + E x) x = … x
    have z := norm_pos_iff.2 z
    --> z : 0 < ‖u x‖
    simp only [A,B,E,s,FF,Ex.v];push_cast;field_simp;/-> ⊢ ‖u x‖ ^ 2 * (… - f x ^ 2 * (F0 w c).v (‖u x‖ ^ 2)) + f x ^ 2 * ↑b * (‖u x‖ ^ 2 * 2 * (GG w c).v (‖u x‖ ^ 2) - w.v (‖u x‖ ^ 2) * 3) + w.v (‖u x‖ ^ 2) * f x ^ 2 * ↑b * (2 + ↑b) = ‖u x‖ ^ 2 * (w.v (‖u x‖ ^ 2) * K f i x + 2 * w.d.v (‖u x‖ ^ 2) * f x * dot f i (u x) x) - f x ^ 2 * (w.v (‖u x‖ ^ 2) * ↑b * (1 - ↑b) + ‖u x‖ ^ 2 * (-(2 * ↑b * (GG w c).v (‖u x‖ ^ 2)) + (F0 w c).v (‖u x‖ ^ 2))) -/ ring
def ev : List ℤ → ℝ → ℝ | [],_ => 0 | a::p,r => a+r*ev p r
def ad (p:List ℤ) : List ℤ → List ℤ := List.rec (fun q => q) (fun a p r q => List.rec (a::p) (fun b q _ => Int.add a b::r q) q) p
def sc (a:ℤ) (p:List ℤ) : List ℤ := if a=0 then [] else if a=1 then p else List.rec [] (fun b _ r => Int.mul a b::r) p
def mu : List ℤ → List ℤ → List ℤ | [],_ => [] | [a],q => sc a q | a::p,q => ad (sc a q) (0::mu p q)
@[simp] lemma ead (p q r) : ev (ad p q) r=ev p r+ev q r := …  -- left out, as it's much like another proof
@[simp] lemma esc (a p r) : ev (sc a p) r=a*ev p r := by
  unfold sc;split_ifs with h
  --> h : a = 0  ⊢ ev [] r = ↑a * ev p r
  · simp [ev,h]
  --> h : ¬a = 0;  h✝ : a = 1  ⊢ ev p r = ↑a * ev p r
  · simp [*]
  --> h : ¬a = 0;  h✝ : ¬a = 1  ⊢ ev (List.rec [] (fun b x r => a.mul b :: r) p) r = ↑a * ev p r
  induction p with
  --> ⊢ ev (List.rec [] (fun b x r => a.mul b :: r) []) r = ↑a * ev [] r
  | nil => simp [ev]
  --> b : ℤ;  I : ev (List.rec [] (fun b x r => a.mul b :: r) p) r = ↑a * ev p r
  --> ⊢ ev (List.rec [] (fun b x r => a.mul b :: r) (b :: p)) r = ↑a * ev (b :: p) r
  | cons b p I => simp only [ev];rw [I];simp;/-> ⊢ ↑a * ↑b + r * (↑a * ev p r) = ↑a * (↑b + r * ev p r) -/ ring
@[simp] lemma emu (p q r) : ev (mu p q) r=ev p r*ev q r := by fun_induction mu p q <;> simp [ev, *];/-> a✝ : ℤ;  x✝ : p✝ = [] → False;  ih1✝ : ev (mu p✝ q✝) r = ev p✝ r * ev q✝ r  ⊢ ↑a✝ * ev q✝ r + r * (ev p✝ r * ev q✝ r) = (↑a✝ + r * ev p✝ r) * ev q✝ r -/ ring
def sh : List ℤ → List ℤ | [] => [] | a::p => ad (a::sh p) (sh p)
lemma esh (p r) : ev (sh p) r=ev p (r+1) := by induction p <;> simp [sh,ev, *];/-> head✝ : ℤ;  tail_ih✝ : ev (sh tail✝) r = ev tail✝ (r + 1)  ⊢ ↑head✝ + r * ev tail✝ (r + 1) + ev tail✝ (r + 1) = ↑head✝ + (r + 1) * ev tail✝ (r + 1) -/ ring
lemma eap (p) (a:ℤ) (r) : ev (p++[a]) r=ev p r+a*r^p.length := by induction p <;> simp [ev, *];/-> tail_ih✝ : ev (tail✝ ++ [a]) r = ev tail✝ r + ↑a * r ^ tail✝.length  ⊢ ↑head✝ + r * (ev tail✝ r + ↑a * r ^ tail✝.length) = ↑head✝ + r * ev tail✝ r + ↑a * r ^ (tail✝.length + 1) -/ ring
lemma erv (p:List ℤ) (r:ℝ) (h:r≠0) : r*ev p.reverse r=r^p.length*ev p r⁻¹ := by
  induction p with
  | nil => simp [ev]
  | cons a p H => simp [eap,ev,mul_add,H];field_simp;ring
def ck : ℕ → List ℤ → Bool | 0,_ => false | n+1,p => p.all (0 ≤ ·) || (ck n (sh p) && ck n (sh p.reverse))
lemma cks (n p) (h:ck n p=true) (r:ℝ) (R:0 ≤ r) : 0 ≤ ev p r := by
  induction n generalizing p r with
  --> h : ck 0 p = true
  | zero => simp [ck] at h
  | succ n H =>
    --> H : ∀ (p : List ℤ), ck n p = true → ∀ (r : ℝ), 0 ≤ r → 0 ≤ ev p r;  h : ck (n + 1) p = true
    simp [ck] at h
    --> h : (∀ x ∈ p, 0 ≤ x) ∨ ck n (sh p) = true ∧ ck n (sh p.reverse) = true
    rcases h with h|⟨a,b⟩
    --> h : ∀ x ∈ p, 0 ≤ x
    · induction p with
      --> h : ∀ x ∈ [], 0 ≤ x  ⊢ 0 ≤ ev [] r
      | nil => simp [ev]
      --> a : ℤ;  I : (∀ x ∈ p, 0 ≤ x) → 0 ≤ ev p r;  h : ∀ x ∈ a :: p, 0 ≤ x  ⊢ 0 ≤ ev (a :: p) r
      | cons a p I => simp at h;have := I h.2;have := h.1;unfold ev;/-> h : 0 ≤ a ∧ ∀ a ∈ p, 0 ≤ a;  this✝ : 0 ≤ ev p r;  this : 0 ≤ a  ⊢ 0 ≤ ↑a + r * ev p r -/ positivity
    --> a : ck n (sh p) = true;  b : ck n (sh p.reverse) = true
    have c (p) : Continuous (ev p) := List.rec (motive:=fun p => Continuous (ev p)) continuous_const (fun _ _ h => continuous_const.add (continuous_id.mul h)) p
    have k : Set.Ioi 0 ⊆ {r | 0 ≤ ev p r} := by
      intro r (R:0<r)
      --> R✝ : 0 ≤ r✝;  R : 0 < r  ⊢ r ∈ {r | 0 ≤ ev p r}
      rcases le_total 1 r with l|l
      --> l : 1 ≤ r
      · simpa [esh] using H _ a (r-1) (by linarith)
      --> l : r ≤ 1
      have := mul_nonneg (inv_pos.2 R).le (H _ b (r⁻¹-1) (sub_nonneg.2 ((one_le_inv₀ R).2 l)))
      --> this : 0 ≤ r⁻¹ * ev (sh p.reverse) (r⁻¹ - 1)
      rw [esh,sub_add_cancel,erv _ _ (by positivity),inv_inv] at this
      --> this : 0 ≤ r⁻¹ ^ p.length * ev p r
      exact nonneg_of_mul_nonneg_right this (by positivity)
    exact closure_minimal k (isClosed_le continuous_const (c p)) (by simpa using R)
def up : ℕ → List ℤ → List ℤ | 0,p => p | n+1,p => mu [3,0,1] (up n p)
lemma eup (n p r) : ev (up n p) r=(r^2+3)^n*ev p r := by induction n <;> simp only [up,emu,ev, *] <;> push_cast <;> ring
abbrev NF := List ℤ × ℕ × ℕ
def na : NF → NF → NF | (p,n,k),(q,m,l) => (ad (sc (10^(l-k)) (up (m-n) p)) (sc (10^(k-l)) (up (n-m) q)),max n m,max k l)
def nm : NF → NF → NF | (p,n,k),(q,m,l) => if p=[] ∨ q=[] then ([],0,0) else (mu p q,n+m,k+l)
def nv (p:NF) (r:ℝ) := ev p.1 r/((r^2+3)^p.2.1*10^p.2.2)
def Ex.n : Ex → NF
  | .c q => if q=0 then ([],0,0) else ([(q*10^8).num],0,8) | .s => ([0,0,1],0,0) | .y => ([1],1,0) | .a p q => na p.n q.n | .m p q => nm p.n q.n
def Ex.ok : Ex → Bool
  | .c q => decide (((q*10^8).num:ℚ)/10^8=q) | .s => true | .y => true | .a p q => p.ok && q.ok | .m p q => p.ok && q.ok
lemma ena (p q r) : nv (na p q) r=nv p r+nv q r := by
  obtain ⟨p,n,k⟩ := p;obtain ⟨q,m,l⟩ := q
  --> p : List ℤ;  n k : ℕ;  q : List ℤ;  m l : ℕ
  --> ⊢ nv (na (p, n, k) (q, m, l)) r = nv (p, n, k) r + nv (q, m, l) r
  have a (n m:ℕ) : max n m=n+(m-n) := by omega
  simp only [nv,na,ead,esc,eup,add_div];push_cast;congr 1
  --> ⊢ 10 ^ (l - k) * ((r ^ 2 + 3) ^ (m - n) * ev p r) / ((r ^ 2 + 3) ^ max n m * 10 ^ max k l) = ev p r / ((r ^ 2 + 3) ^ n * 10 ^ k)
  · rw [a,a,pow_add,pow_add];/-> ⊢ … / ((r ^ 2 + 3) ^ n * (r ^ 2 + 3) ^ (m - n) * (10 ^ k * 10 ^ (l - k))) = ev p r / ((r ^ 2 + 3) ^ n * 10 ^ k) -/ field_simp
  --> ⊢ 10 ^ (k - l) * ((r ^ 2 + 3) ^ (n - m) * ev q r) / ((r ^ 2 + 3) ^ max n m * 10 ^ max k l) = ev q r / ((r ^ 2 + 3) ^ m * 10 ^ l)
  · rw [max_comm n,max_comm k,a,a,pow_add,pow_add];/-> ⊢ … / ((r ^ 2 + 3) ^ m * (r ^ 2 + 3) ^ (n - m) * (10 ^ l * 10 ^ (k - l))) = ev q r / ((r ^ 2 + 3) ^ m * 10 ^ l) -/ field_simp
lemma enm (p q r) : nv (nm p q) r=nv p r*nv q r := by
  obtain ⟨p,n,k⟩ := p;obtain ⟨q,m,l⟩ := q
  --> p : List ℤ;  n k : ℕ;  q : List ℤ;  m l : ℕ
  --> ⊢ nv (nm (p, n, k) (q, m, l)) r = nv (p, n, k) r * nv (q, m, l) r
  simp only [nm];split_ifs with h
  --> h : p = [] ∨ q = []  ⊢ nv ([], 0, 0) r = nv (p, n, k) r * nv (q, m, l) r
  · rcases h with h|h <;> simp [h,nv,ev]
  --> h : ¬(p = [] ∨ q = [])  ⊢ nv (mu p q, n + m, k + l) r = nv (p, n, k) r * nv (q, m, l) r
  simp only [nv,emu,pow_add];/-> ⊢ ev p r * ev q r / ((r ^ 2 + 3) ^ n * (r ^ 2 + 3) ^ m * (10 ^ k * 10 ^ l)) = ev p r / ((r ^ 2 + 3) ^ n * 10 ^ k) * (ev q r / ((r ^ 2 + 3) ^ m * 10 ^ l)) -/ field_simp
lemma Ex.nv (p:Ex) (h:p.ok=true) (r) : nv p.n r=p.v (r^2) := by
  induction p with
  | c q =>
    --> q : ℚ;  h : (c q).ok = true  ⊢ _root_.nv (c q).n r = (c q).v (r ^ 2)
    have := congrArg (Rat.cast (K:=ℝ)) (of_decide_eq_true h)
    --> this : ↑(↑(q * 10 ^ 8).num / 10 ^ 8) = ↑q
    unfold Ex.n;split_ifs with z
    --> z : q = 0  ⊢ _root_.nv ([], 0, 0) r = (c q).v (r ^ 2)
    · simp [z,_root_.nv,ev,Ex.v]
    --> z : ¬q = 0  ⊢ _root_.nv ([(q * 10 ^ 8).num], 0, 8) r = (c q).v (r ^ 2)
    simpa [_root_.nv,ev,Ex.v] using this
  --> h : s.ok = true  ⊢ _root_.nv s.n r = s.v (r ^ 2)
  | s => simp [Ex.n,_root_.nv,ev,Ex.v,sq]
  --> h : y.ok = true  ⊢ _root_.nv y.n r = y.v (r ^ 2)
  | y => simp [Ex.n,_root_.nv,ev,Ex.v]
  --> q : Ex;  a : p.ok = true → _root_.nv p.n r = p.v (r ^ 2)
  --> b : q.ok = true → _root_.nv q.n r = q.v (r ^ 2);  h : (p +' q).ok = true
  --> ⊢ _root_.nv (p +' q).n r = (p +' q).v (r ^ 2)
  | a p q a b => simp_all [Ex.ok,Ex.n,Ex.v,ena]
  --> q : Ex;  a : p.ok = true → _root_.nv p.n r = p.v (r ^ 2)
  --> b : q.ok = true → _root_.nv q.n r = q.v (r ^ 2);  h : (p *' q).ok = true
  --> ⊢ _root_.nv (p *' q).n r = (p *' q).v (r ^ 2)
  | m p q a b => simp_all [Ex.ok,Ex.n,Ex.v,enm]
lemma pos (p q:Ex) (h:p.ok=true ∧ q.ok=true ∧ ck 150 (na p.n (nm ([0,1],0,0) q.n)).1=true ) (r:ℝ) (R:0 ≤ r) : 0 ≤ p.v (r^2)+r*q.v (r^2) := by
  have : 0 ≤ nv (na p.n (nm ([0,1],0,0) q.n)) r := div_nonneg (cks _ _ h.2.2 r R) (by positivity)
  rw [ena,enm,p.nv h.1,q.nv h.2.1] at this
  --> this : 0 ≤ p.v (r ^ 2) + nv ([0, 1], 0, 0) r * q.v (r ^ 2)
  simpa [nv,ev] using this
lemma pos2 (p q:Ex) (h:p.ok=true ∧ q.ok=true ∧ ∀ r:ℝ,0 ≤ r → 0 ≤ ev (na p.n (nm ([0,1],0,0) q.n)).1 r) (r:ℝ) (R:0 ≤ r) : 0 ≤ p.v (r^2)+r*q.v (r^2) := by
  have : 0 ≤ nv (na p.n (nm ([0,1],0,0) q.n)) r := div_nonneg (h.2.2 r R) (by positivity)
  rw [ena,enm,p.nv h.1,q.nv h.2.1] at this
  --> this : 0 ≤ p.v (r ^ 2) + nv ([0, 1], 0, 0) r * q.v (r ^ 2)
  simpa [nv,ev] using this
lemma evs (p:List ℤ) (r) : ev p r=∑ i∈Finset.range p.length,(p.getD i 0:ℤ)*r^i := by
  induction p with
  | nil => simp [ev]
  | cons a p h =>
    simp only [ev,h,List.length_cons,Finset.sum_range_succ',List.getD_cons_succ,List.getD_cons_zero,pow_succ,← mul_assoc,← Finset.sum_mul];ring
def TT (n:ℕ) (c:ℕ → ℝ) (a:ℝ) (j:ℕ) := ∑ i∈Finset.range n,c i*(i.choose j:ℝ)*a^(i-j)
lemma tay (n c) (a r:ℝ) : ∑ i∈Finset.range n,c i*r^i=∑ j∈Finset.range n,TT n c a j*(r-a)^j := by
  simp only [TT,Finset.sum_mul];rw [Finset.sum_comm]
  --> ⊢ ∑ i ∈ Finset.range n, c i * r ^ i = ∑ y ∈ Finset.range n, ∑ x ∈ Finset.range n, c y * ↑(y.choose x) * a ^ (y - x) * (r - a) ^ x
  refine Finset.sum_congr rfl fun i I => ?_
  --> i : ℕ;  I : i ∈ Finset.range n
  --> ⊢ c i * r ^ i = ∑ x ∈ Finset.range n, c i * ↑(i.choose x) * a ^ (i - x) * (r - a) ^ x
  have := add_pow (r-a) a i
  --> this : (r - a + a) ^ i = ∑ m ∈ Finset.range (i + 1), (r - a) ^ m * a ^ (i - m) * ↑(i.choose m)
  rw [sub_add_cancel,Finset.sum_subset (Finset.range_mono (show i+1 ≤ n from Finset.mem_range.1 I)) (by intro j _ J;simp [Nat.choose_eq_zero_of_lt (show i < j by simpa using J)])] at this
  --> this : r ^ i = ∑ x ∈ Finset.range n, (r - a) ^ x * a ^ (i - x) * ↑(i.choose x)
  rw [this,Finset.mul_sum];/-> ⊢ ∑ i_1 ∈ Finset.range n, c i * ((r - a) ^ i_1 * a ^ (i - i_1) * ↑(i.choose i_1)) = … -/ exact Finset.sum_congr rfl fun _ _ => by ring
lemma grid (n c) (g:ℕ → ℝ) (N:ℕ) (A:∀ k,k < N → 0 ≤ ∑ j∈Finset.range n,if j=0 then TT n c (g k) j else min (TT n c (g k) j) 0*(g (k+1)-g k)^j) (B:∀ j,j < n → 0 ≤ TT n c (g N) j) (r:ℝ) (R:g 0 ≤ r) : 0 ≤ ∑ i∈Finset.range n,c i*r^i := by
  rcases le_or_gt (g N) r with h|h
  --> h : g N ≤ r
  · rw [tay n c (g N)];/-> ⊢ 0 ≤ ∑ j ∈ Finset.range n, TT n c (g N) j * (r - g N) ^ j -/ exact Finset.sum_nonneg fun j J => mul_nonneg (B j (Finset.mem_range.1 J)) (pow_nonneg (sub_nonneg.2 h) _)
  --> h : r < g N
  clear B
  induction N with
  --> A : ∀ k < 0, 0 ≤ ∑ j ∈ Finset.range n, if j = 0 then TT n c (g k) j else min (TT n c (g k) j) 0 * (g (k + 1) - g k) ^ j
  --> h : r < g 0
  | zero => linarith
  | succ k I =>
    --> k : ℕ
    --> I : (∀ k_1 < k, 0 ≤ ∑ j ∈ Finset.range n, if j = 0 then TT n c (g k_1) j else min (TT n c (g k_1) j) 0 * (g (k_1 + 1) - g k_1) ^ j) → r < g k → 0 ≤ ∑ i ∈ Finset.range n, c i * r ^ i
    --> A : ∀ k_1 < k + 1, 0 ≤ ∑ j ∈ Finset.range n, if j = 0 then TT n c (g k_1) j else min (TT n c (g k_1) j) 0 * (g (k_1 + 1) - g k_1) ^ j
    --> h : r < g (k + 1)
    rcases lt_or_ge r (g k) with l|l
    --> l : r < g k
    · exact I (fun j J => A j (by omega)) l
    --> l : g k ≤ r
    rw [tay n c (g k)]
    --> ⊢ 0 ≤ ∑ j ∈ Finset.range n, TT n c (g k) j * (r - g k) ^ j
    refine (A k (by omega)).trans (Finset.sum_le_sum fun j _ => ?_)
    --> j : ℕ;  x✝ : j ∈ Finset.range n
    --> ⊢ (if j = 0 then TT n c (g k) j else min (TT n c (g k) j) 0 * (g (k + 1) - g k) ^ j) ≤ TT n c (g k) j * (r - g k) ^ j
    split_ifs with z
    --> z : j = 0  ⊢ TT n c (g k) j ≤ TT n c (g k) j * (r - g k) ^ j
    · simp [z]
    --> z : ¬j = 0  ⊢ min (TT n c (g k) j) 0 * (g (k + 1) - g k) ^ j ≤ TT n c (g k) j * (r - g k) ^ j
    have l := sub_nonneg.2 l
    --> l : 0 ≤ r - g k
    exact (mul_le_mul_of_nonpos_left (pow_le_pow_left₀ l (by linarith) j) (min_le_right _ _)).trans (mul_le_mul_of_nonneg_right (min_le_left _ _) (pow_nonneg l j))
def Y : Ex := .c 6 *' .y +' .c (-1)
def pp : Ex := .y *' .y *' .y *' .y *' .y *' .c 0.001 *' (.c (111.21285450) +' Y *' (.c (-636.60292226) +' Y *' (.c (1512.96915551) +' Y *' (.c (990.41246233) +' Y *' (.c (-7436.46061198) +' Y *' (.c (3762.27863751) +' Y *' (.c (10308.91927142) +' Y *' (.c (-8498.26265067) +' Y *' (.c (-4463.90383998) +' Y *' (.c (4418.68880645)))))))))))
def cc : Ex := .c (-0.64749651) +' Y *' (.c (41.90674900) +' Y *' (.c (-30.08465967) +' Y *' (.c (-1069.37238910) +' Y *' (.c (2554.73356385) +' Y *' (.c (5346.12516435) +' Y *' (.c (-23673.02869992) +' Y *' (.c (11667.53849844) +' Y *' (.c (51178.01107770) +' Y *' (.c (-70042.41264443) +' Y *' (.c (-23389.26149880) +' Y *' (.c (90278.93525204) +' Y *' (.c (-26177.28150765) +' Y *' (.c (-36263.66577879) +' Y *' (.c (19572.99727324)))))))))))))))
def hh : Ex := pp *' (.c 5.579505 +' .c (-1) *' .s) *' (.c 8.964270 +' .c (-1) *' .s) *' (.c 15.288100 +' .c (-1) *' .s) *' (.c 16.422699 +' .c (-1) *' .s)
def nn : Ex := .c 0.45534100 +' .c 2.19615729 *' .s
def ww := hh *' hh *' nn
def ff := FF ww cc 0.33800000
def O : Space := !₂[-0.541,0.087,1.955]
def p0 := ff +' .c (-1) +' .s *' (.c 0.1878 +' .c (4*5.055572) *' hh +' .c (-2) *' hh *' hh)
def v0 := hh *' nn *' (pp *' (.c 8.964270 +' .c (-1) *' .s) *' (.c 15.288100 +' .c (-1) *' .s) *' (.c 16.422699 +' .c (-1) *' .s))
def v1 := hh *' nn *' (pp *' (.c 5.579505 +' .c (-1) *' .s) *' (.c 15.288100 +' .c (-1) *' .s) *' (.c 16.422699 +' .c (-1) *' .s))
def v2 := hh *' nn *' (pp *' (.c 5.579505 +' .c (-1) *' .s) *' (.c 8.964270 +' .c (-1) *' .s) *' (.c 16.422699 +' .c (-1) *' .s))
def v3 := hh *' nn *' (pp *' (.c 5.579505 +' .c (-1) *' .s) *' (.c 8.964270 +' .c (-1) *' .s) *' (.c 15.288100 +' .c (-1) *' .s))
def p1 (z0 z1 z2 z3:ℚ) := p0 +' .s *' (.c (-2*5*2.36211*z0) *' v0 +' .c (-2*4*2.99405*z1) *' v1 +' .c (-2*1*3.91001*z2) *' v2 +' .c (-2*1*4.05250*z3) *' v3)
def p2 (z0 z1 z2 z3:ℚ) := .c (-2) *' ww +' .s *' (.c (-2*5*1*z0) *' v0 +' .c (-2*4*1*z1) *' v1 +' .c (-2*1*1*z2) *' v2 +' .c (-2*1*1*z3) *' v3)
def sg (d s:ℝ) : ℚ := if s ≤ d then 1 else -1
lemma np (s:ℝ) (h:0 ≤ s) : 0<nn.v s := by simp only [nn,Ex.v];/-> ⊢ 0 < ↑0.45534100 + ↑2.19615729 * s -/ positivity
lemma wp (s:ℝ) (h:0 ≤ s) : 0 ≤ ww.v s := mul_nonneg (mul_self_nonneg _) (np s h).le
lemma nuc (y c:Space) (d e v:ℝ) (E:0 ≤ e) (h:‖c-O‖^2=d) (l:d ≤ e^2) (W:ww.v (‖y-O‖^2)=v*(d-‖y-O‖^2)) : ww.v (‖y-O‖^2)/‖y-c‖ ≤ sg d (‖y-O‖^2)*v*(‖y-O‖+e) ∨ d=‖y-O‖^2 := by
  have w := wp _ (sq_nonneg ‖y-O‖)
  --> w : 0 ≤ ww.v (‖y - O‖ ^ 2)
  have a := abs_le.1 (abs_norm_sub_norm_le (y-O) (c-O))
  --> a : -‖y - O - (c - O)‖ ≤ ‖y - O‖ - ‖c - O‖ ∧ ‖y - O‖ - ‖c - O‖ ≤ ‖y - O - (c - O)‖
  rw [sub_sub_sub_cancel_right] at a
  --> a : -‖y - c‖ ≤ ‖y - O‖ - ‖c - O‖ ∧ ‖y - O‖ - ‖c - O‖ ≤ ‖y - c‖
  have b : ‖c-O‖ ≤ e := by nlinarith
  rw [W] at w ⊢
  --> w : 0 ≤ v * (d - ‖y - O‖ ^ 2)
  --> ⊢ v * (d - ‖y - O‖ ^ 2) / ‖y - c‖ ≤ ↑(sg d (‖y - O‖ ^ 2)) * v * (‖y - O‖ + e) ∨ d = ‖y - O‖ ^ 2
  rcases lt_trichotomy d (‖y-O‖^2) with z|z|z
  --> z : d < ‖y - O‖ ^ 2
  · have V : 0 ≤  -v := by nlinarith only [w,z]
    left;simp only [sg,if_neg z.not_ge,Rat.cast_neg,Rat.cast_one,neg_one_mul]
    --> ⊢ v * (d - ‖y - O‖ ^ 2) / ‖y - c‖ ≤ -v * (‖y - O‖ + e)
    refine div_le_of_le_mul₀ (norm_nonneg _) (mul_nonneg V (by positivity)) ?_
    --> ⊢ v * (d - ‖y - O‖ ^ 2) ≤ -v * (‖y - O‖ + e) * ‖y - c‖
    have : ‖y-O‖^2-d ≤ (‖y-O‖+e)*‖y-c‖ := by linear_combination h+(‖y-O‖+‖c-O‖)*a.2+‖y-c‖*b
    linarith [mul_le_mul_of_nonneg_left this V]
  --> z : d = ‖y - O‖ ^ 2
  · exact .inr z
  --> z : ‖y - O‖ ^ 2 < d
  · have V : 0 ≤ v := by nlinarith only [w,z]
    left;simp only [sg,if_pos z.le,Rat.cast_one]
    --> ⊢ v * (d - ‖y - O‖ ^ 2) / ‖y - c‖ ≤ 1 * v * (‖y - O‖ + e)
    refine div_le_of_le_mul₀ (norm_nonneg _) (by positivity) ?_
    --> ⊢ v * (d - ‖y - O‖ ^ 2) ≤ 1 * v * (‖y - O‖ + e) * ‖y - c‖
    linear_combination v*(h.symm+(‖y-O‖+‖c-O‖)*a.1+‖y-c‖*b)
def L0 : List ℤ := [159557850382554724350930…(120 characters)… (a table of numbers)
def L1 : List ℤ := [159557850382554724350930…(120 characters)… (a table of numbers)
def L2 : List ℤ := [159557850382554724350930…(120 characters)… (a table of numbers)
def L3 : List ℤ := [159557850382554724350930…(120 characters)… (a table of numbers)
def L4 : List ℤ := [159557850382554724350930…(120 characters)… (a table of numbers)
lemma LeA : (na (p1 1 1 1 1 ).n (nm ([0,1],0,0) (p2 1 1 1 1 ).n)).1=L0 ∧ (na (p1 (-1) 1 1 1 ).n (nm ([0,1],0,0) (p2 (-1) 1 1 1 ).n)).1=L1 ∧ (na (p1 (-1) (-1) 1 1 ).n (nm ([0,1],0,0) (p2 (-1) (-1) 1 1 ).n)).1=L2 ∧ (na (p1 (-1) (-1) (-1) 1 ).n (nm ([0,1],0,0) (p2 (-1) (-1) (-1) 1 ).n)).1=L3 ∧ (na (p1 (-1) (-1) (-1) (-1) ).n (nm ([0,1],0,0) (p2 (-1) (-1) (-1) (-1) ).n)).1=L4 ∧ True := by decide +kernel
lemma Le0 : (na (p1 1 1 1 1 ).n (nm ([0,1],0,0) (p2 1 1 1 1 ).n)).1=L0 := LeA.1
lemma Lc0 (i:ℕ) (h:i < 116) : ((L0.getD i 0:ℤ):ℝ)=Numerics.c0 i := by
  interval_cases i <;> simp only [L0,List.getD_cons_succ,List.getD_cons_zero] <;> simp [Numerics.c0]
lemma c0 [F:Fact Facts] (r:ℝ) (R:0 ≤ r) : 0 ≤ (p1 1 1 1 1 ).v (r^2)+r*(p2 1 1 1 1 ).v (r^2) := by
  refine pos2 _ _ ⟨by decide +kernel,by decide +kernel,fun r R => ?_⟩ r R
  --> R✝ : 0 ≤ r✝  ⊢ 0 ≤ ev (na (p1 1 1 1 1).n (nm ([0, 1], 0, 0) (p2 1 1 1 1).n)).1 r
  obtain ⟨a0,b0,a1,b1,a2,b2,a3,b3,a4,b4,_⟩ := F.out
  --> a0 : ∀ k < 4000, 0 ≤ ∑ j ∈ Finset.range 116, if j = 0 then Numerics.t0 k j else min (Numerics.t0 k j) 0 * (Numerics.g (k + 1) - Numerics.g k) ^ j
  --> b0 : ∀ j < 116, 0 ≤ Numerics.t0 4000 j
  --> a1 : ∀ k < 4000, 0 ≤ ∑ j ∈ Finset.range 116, if j = 0 then Numerics.t1 k j else min (Numerics.t1 k j) 0 * (Numerics.g (k + 1) - Numerics.g k) ^ j
  --> b1 : ∀ j < 116, 0 ≤ Numerics.t1 4000 j
  --> a2 : ∀ k < 4000, 0 ≤ ∑ j ∈ Finset.range 116, if j = 0 then Numerics.t2 k j else min (Numerics.t2 k j) 0 * (Numerics.g (k + 1) - Numerics.g k) ^ j
  --> b2 : ∀ j < 116, 0 ≤ Numerics.t2 4000 j
  --> a3 : ∀ k < 4000, 0 ≤ ∑ j ∈ Finset.range 116, if j = 0 then Numerics.t3 k j else min (Numerics.t3 k j) 0 * (Numerics.g (k + 1) - Numerics.g k) ^ j
  --> b3 : ∀ j < 116, 0 ≤ Numerics.t3 4000 j
  --> a4 : ∀ k < 4000, 0 ≤ ∑ j ∈ Finset.range 116, if j = 0 then Numerics.t4 k j else min (Numerics.t4 k j) 0 * (Numerics.g (k + 1) - Numerics.g k) ^ j
  --> b4 : ∀ j < 116, 0 ≤ Numerics.t4 4000 j;  right✝ : True
  rw [Le0,evs,show L0.length=116 from rfl]
  --> ⊢ 0 ≤ ∑ i ∈ Finset.range 116, ↑(L0.getD i 0) * r ^ i
  refine (grid 116 Numerics.c0 Numerics.g 4000 a0 b0 r (by simpa [Numerics.g] using R)).trans_eq (Finset.sum_congr rfl fun i I => ?_)
  --> i : ℕ;  I : i ∈ Finset.range 116  ⊢ Numerics.c0 i * r ^ i = ↑(L0.getD i 0) * r ^ i
  rw [Lc0 i (Finset.mem_range.1 I)]
lemma Le1 : (na (p1 (-1) 1 1 1 ).n (nm ([0,1],0,0) (p2 (-1) 1 1 1 ).n)).1=L1 := LeA.2.1
lemma Lc1 (i:ℕ) (h:i < 116) : ((L1.getD i 0:ℤ):ℝ)=Numerics.c1 i := …  -- left out, as it's much like another proof
lemma c1 [F:Fact Facts] (r:ℝ) (R:0 ≤ r) : 0 ≤ (p1 (-1) 1 1 1 ).v (r^2)+r*(p2 (-1) 1 1 1 ).v (r^2) := by
  refine pos2 _ _ ⟨by decide +kernel,by decide +kernel,fun r R => ?_⟩ r R
  --> R✝ : 0 ≤ r✝  ⊢ 0 ≤ ev (na (p1 (-1) 1 1 1).n (nm ([0, 1], 0, 0) (p2 (-1) 1 1 1).n)).1 r
  obtain ⟨a0,b0,a1,b1,a2,b2,a3,b3,a4,b4,_⟩ := F.out
  --> a0 : ∀ k < 4000, 0 ≤ ∑ j ∈ Finset.range 116, if j = 0 then Numerics.t0 k j else min (Numerics.t0 k j) 0 * (Numerics.g (k + 1) - Numerics.g k) ^ j
  --> b0 : ∀ j < 116, 0 ≤ Numerics.t0 4000 j
  --> a1 : ∀ k < 4000, 0 ≤ ∑ j ∈ Finset.range 116, if j = 0 then Numerics.t1 k j else min (Numerics.t1 k j) 0 * (Numerics.g (k + 1) - Numerics.g k) ^ j
  --> b1 : ∀ j < 116, 0 ≤ Numerics.t1 4000 j
  --> a2 : ∀ k < 4000, 0 ≤ ∑ j ∈ Finset.range 116, if j = 0 then Numerics.t2 k j else min (Numerics.t2 k j) 0 * (Numerics.g (k + 1) - Numerics.g k) ^ j
  --> b2 : ∀ j < 116, 0 ≤ Numerics.t2 4000 j
  --> a3 : ∀ k < 4000, 0 ≤ ∑ j ∈ Finset.range 116, if j = 0 then Numerics.t3 k j else min (Numerics.t3 k j) 0 * (Numerics.g (k + 1) - Numerics.g k) ^ j
  --> b3 : ∀ j < 116, 0 ≤ Numerics.t3 4000 j
  --> a4 : ∀ k < 4000, 0 ≤ ∑ j ∈ Finset.range 116, if j = 0 then Numerics.t4 k j else min (Numerics.t4 k j) 0 * (Numerics.g (k + 1) - Numerics.g k) ^ j
  --> b4 : ∀ j < 116, 0 ≤ Numerics.t4 4000 j;  right✝ : True
  rw [Le1,evs,show L1.length=116 from rfl]
  --> ⊢ 0 ≤ ∑ i ∈ Finset.range 116, ↑(L1.getD i 0) * r ^ i
  refine (grid 116 Numerics.c1 Numerics.g 4000 a1 b1 r (by simpa [Numerics.g] using R)).trans_eq (Finset.sum_congr rfl fun i I => ?_)
  --> i : ℕ;  I : i ∈ Finset.range 116  ⊢ Numerics.c1 i * r ^ i = ↑(L1.getD i 0) * r ^ i
  rw [Lc1 i (Finset.mem_range.1 I)]
lemma Le2 : (na (p1 (-1) (-1) 1 1 ).n (nm ([0,1],0,0) (p2 (-1) (-1) 1 1 ).n)).1=L2 := LeA.2.2.1
lemma Lc2 (i:ℕ) (h:i < 116) : ((L2.getD i 0:ℤ):ℝ)=Numerics.c2 i := …  -- left out, as it's much like another proof
lemma c2 [F:Fact Facts] (r:ℝ) (R:0 ≤ r) : 0 ≤ (p1 (-1) (-1) 1 1 ).v (r^2)+r*(p2 (-1) (-1) 1 1 ).v (r^2) := …  -- left out, as it's much like another proof
lemma Le3 : (na (p1 (-1) (-1) (-1) 1 ).n (nm ([0,1],0,0) (p2 (-1) (-1) (-1) 1 ).n)).1=L3 := LeA.2.2.2.1
lemma Lc3 (i:ℕ) (h:i < 116) : ((L3.getD i 0:ℤ):ℝ)=Numerics.c3 i := …  -- left out, as it's much like another proof
lemma c3 [F:Fact Facts] (r:ℝ) (R:0 ≤ r) : 0 ≤ (p1 (-1) (-1) (-1) 1 ).v (r^2)+r*(p2 (-1) (-1) (-1) 1 ).v (r^2) := …  -- left out, as it's much like another proof
lemma Le4 : (na (p1 (-1) (-1) (-1) (-1) ).n (nm ([0,1],0,0) (p2 (-1) (-1) (-1) (-1) ).n)).1=L4 := LeA.2.2.2.2.1
lemma Lc4 (i:ℕ) (h:i < 116) : ((L4.getD i 0:ℤ):ℝ)=Numerics.c4 i := …  -- left out, as it's much like another proof
lemma c4 [F:Fact Facts] (r:ℝ) (R:0 ≤ r) : 0 ≤ (p1 (-1) (-1) (-1) (-1) ).v (r^2)+r*(p2 (-1) (-1) (-1) (-1) ).v (r^2) := …  -- left out, as it's much like another proof
lemma call [Fact Facts] (r:ℝ) (R:0 ≤ r) : 0 ≤ (p1 (sg 5.579505 (r^2)) (sg 8.964270 (r^2)) (sg 15.288100 (r^2)) (sg 16.422699 (r^2))).v (r^2)+r*(p2 (sg 5.579505 (r^2)) (sg 8.964270 (r^2)) (sg 15.288100 (r^2)) (sg 16.422699 (r^2))).v (r^2) := by
  unfold sg
  --> ⊢ 0 ≤ (p1 (if r ^ 2 ≤ 5.579505 then 1 else -1) (if r ^ 2 ≤ 8.964270 then 1 else -1) (if r ^ 2 ≤ 15.288100 then 1 else -1) (if r ^ 2 ≤ 16.422699 then 1 else -1)).v (r ^ 2) + r * (p2 (if r ^ 2 ≤ 5.579505 then 1 else -1) (if r ^ 2 ≤ 8.964270 then 1 else -1) (if r ^ 2 ≤ 15.288100 then 1 else -1) (if r ^ 2 ≤ 16.422699 then 1 else -1)).v (r ^ 2)
  split_ifs <;> first | (exfalso;linarith) | with_reducible first | exact c0 r R | exact c1 r R | exact c2 r R | exact c3 r R | exact c4 r R 
lemma cert [Fact Facts] (y:Space) (z:y-O≠0) : 1/‖y-O‖^2 ≤ 0.1878+ff.v (‖y-O‖^2)/‖y-O‖^2-2*ww.v (‖y-O‖^2)*V y+4*5.055572*hh.v (‖y-O‖^2)-2*hh.v (‖y-O‖^2)^2 := by
  have z := norm_pos_iff.2 z
  --> z : 0 < ‖y - O‖
  have a0 := (nuc y !₂[-0.135,-1.175,0] 5.579505 2.36211 (v0.v (‖y-O‖^2)) (by norm_num) (by rw [ns];simp [O] <;> norm_num) (by norm_num) (by simp only [ww,v0,hh,Ex.v];push_cast;ring)).elim id (fun h => by
    --> h : 5.579505 = ‖y - O‖ ^ 2
    --> ⊢ ww.v (‖y - O‖ ^ 2) / ‖y - !₂[-0.135, -1.175, 0]‖ ≤ ↑(sg 5.579505 (‖y - O‖ ^ 2)) * v0.v (‖y - O‖ ^ 2) * (‖y - O‖ + 2.36211)
    have : hh.v 5.579505=0 := by norm_num [hh,Ex.v]
    rw [← h];/-> ⊢ ww.v 5.579505 / ‖y - !₂[-0.135, -1.175, 0]‖ ≤ ↑(sg 5.579505 5.579505) * v0.v 5.579505 * (‖y - O‖ + 2.36211) -/ simp [ww,v0,Ex.v,this])
  --> a0 : ww.v (‖y - O‖ ^ 2) / ‖y - !₂[-0.135, -1.175, 0]‖ ≤ ↑(sg 5.579505 (‖y - O‖ ^ 2)) * v0.v (‖y - O‖ ^ 2) * (‖y - O‖ + 2.36211)
  have a1 := (nuc y !₂[0.226,2.221,0] 8.964270 2.99405 (v1.v (‖y-O‖^2)) (by norm_num) (by rw [ns];simp [O] <;> norm_num) (by norm_num) (by simp only [ww,v1,hh,Ex.v];push_cast;ring)).elim id (fun h => by
    --> h : 8.964270 = ‖y - O‖ ^ 2
    --> ⊢ ww.v (‖y - O‖ ^ 2) / ‖y - !₂[0.226, 2.221, 0]‖ ≤ ↑(sg 8.964270 (‖y - O‖ ^ 2)) * v1.v (‖y - O‖ ^ 2) * (‖y - O‖ + 2.99405)
    have : hh.v 8.964270=0 := by norm_num [hh,Ex.v]
    rw [← h];/-> ⊢ ww.v 8.964270 / ‖y - !₂[0.226, 2.221, 0]‖ ≤ ↑(sg 8.964270 8.964270) * v1.v 8.964270 * (‖y - O‖ + 2.99405) -/ simp [ww,v1,Ex.v,this])
  --> a1 : ww.v (‖y - O‖ ^ 2) / ‖y - !₂[0.226, 2.221, 0]‖ ≤ ↑(sg 8.964270 (‖y - O‖ ^ 2)) * v1.v (‖y - O‖ ^ 2) * (‖y - O‖ + 2.99405)
  have a2 := (nuc y !₂[-0.541,0.087,-1.955] 15.288100 3.91001 (v2.v (‖y-O‖^2)) (by norm_num) (by rw [ns];simp [O] <;> norm_num) (by norm_num) (by simp only [ww,v2,hh,Ex.v];push_cast;ring)).elim id (fun h => by
    --> h : 15.288100 = ‖y - O‖ ^ 2
    --> ⊢ ww.v (‖y - O‖ ^ 2) / ‖y - !₂[-0.541, 87e-3, -1.955]‖ ≤ ↑(sg 15.288100 (‖y - O‖ ^ 2)) * v2.v (‖y - O‖ ^ 2) * (‖y - O‖ + 3.91001)
    have : hh.v 15.288100=0 := by norm_num [hh,Ex.v]
    rw [← h];/-> ⊢ ww.v 15.288100 / ‖y - !₂[-0.541, 87e-3, -1.955]‖ ≤ ↑(sg 15.288100 15.288100) * v2.v 15.288100 * (‖y - O‖ + 3.91001) -/ simp [ww,v2,Ex.v,this])
  --> a2 : ww.v (‖y - O‖ ^ 2) / ‖y - !₂[-0.541, 87e-3, -1.955]‖ ≤ ↑(sg 15.288100 (‖y - O‖ ^ 2)) * v2.v (‖y - O‖ ^ 2) * (‖y - O‖ + 3.91001)
  have a3 := (nuc y !₂[0.852,-3.178,0] 16.422699 4.05250 (v3.v (‖y-O‖^2)) (by norm_num) (by rw [ns];simp [O] <;> norm_num) (by norm_num) (by simp only [ww,v3,hh,Ex.v];push_cast;ring)).elim id (fun h => by
    --> h : 16.422699 = ‖y - O‖ ^ 2
    --> ⊢ ww.v (‖y - O‖ ^ 2) / ‖y - !₂[0.852, -3.178, 0]‖ ≤ ↑(sg 16.422699 (‖y - O‖ ^ 2)) * v3.v (‖y - O‖ ^ 2) * (‖y - O‖ + 4.05250)
    have : hh.v 16.422699=0 := by norm_num [hh,Ex.v]
    rw [← h];/-> ⊢ ww.v 16.422699 / ‖y - !₂[0.852, -3.178, 0]‖ ≤ ↑(sg 16.422699 16.422699) * v3.v 16.422699 * (‖y - O‖ + 4.05250) -/ simp [ww,v3,Ex.v,this])
  --> a3 : ww.v (‖y - O‖ ^ 2) / ‖y - !₂[0.852, -3.178, 0]‖ ≤ ↑(sg 16.422699 (‖y - O‖ ^ 2)) * v3.v (‖y - O‖ ^ 2) * (‖y - O‖ + 4.05250)
  have c := call _ z.le
  --> c : 0 ≤ (p1 (sg 5.579505 (‖y - O‖ ^ 2)) (sg 8.964270 (‖y - O‖ ^ 2)) (sg 15.288100 (‖y - O‖ ^ 2)) (sg 16.422699 (‖y - O‖ ^ 2))).v (‖y - O‖ ^ 2) + ‖y - O‖ * (p2 (sg 5.579505 (‖y - O‖ ^ 2)) (sg 8.964270 (‖y - O‖ ^ 2)) (sg 15.288100 (‖y - O‖ ^ 2)) (sg 16.422699 (‖y - O‖ ^ 2))).v (‖y - O‖ ^ 2)
  simp only [p1,p2,p0,Ex.v] at c
  push_cast at c
  simp only [V,nuclei,List.map,List.sum_cons,List.sum_nil]
  --> ⊢ 1 / ‖y - O‖ ^ 2 ≤ … - 2 * ww.v (‖y - O‖ ^ 2) * (5 / ‖y - !₂[-0.135, -1.175, 0]‖ + (4 / ‖y - !₂[0.226, 2.221, 0]‖ + (1 / ‖y - !₂[-0.541, 87e-3, -1.955]‖ + (1 / ‖y - !₂[-0.541, 87e-3, 1.955]‖ + (1 / ‖y - !₂[0.852, -3.178, 0]‖ + 0))))) + 4 * 5.055572 * hh.v (‖y - O‖ ^ 2) - 2 * hh.v (‖y - O‖ ^ 2) ^ 2
  rw [show (!₂[-0.541,0.087,1.955]:Space)=O from rfl]
  --> ⊢ 1 / ‖y - O‖ ^ 2 ≤ … - 2 * ww.v (‖y - O‖ ^ 2) * (5 / ‖y - !₂[-0.135, -1.175, 0]‖ + (4 / ‖y - !₂[0.226, 2.221, 0]‖ + (1 / ‖y - !₂[-0.541, 87e-3, -1.955]‖ + (1 / ‖y - O‖ + …)))) + 4 * 5.055572 * hh.v (‖y - O‖ ^ 2) - 2 * hh.v (‖y - O‖ ^ 2) ^ 2
  generalize ‖y-O‖=r at *
  --> r : ℝ;  z : 0 < r
  --> a0 : ww.v (r ^ 2) / ‖y - !₂[-0.135, -1.175, 0]‖ ≤ ↑(sg 5.579505 (r ^ 2)) * v0.v (r ^ 2) * (r + 2.36211)
  --> a1 : ww.v (r ^ 2) / ‖y - !₂[0.226, 2.221, 0]‖ ≤ ↑(sg 8.964270 (r ^ 2)) * v1.v (r ^ 2) * (r + 2.99405)
  --> a2 : ww.v (r ^ 2) / ‖y - !₂[-0.541, 87e-3, -1.955]‖ ≤ ↑(sg 15.288100 (r ^ 2)) * v2.v (r ^ 2) * (r + 3.91001)
  --> a3 : ww.v (r ^ 2) / ‖y - !₂[0.852, -3.178, 0]‖ ≤ ↑(sg 16.422699 (r ^ 2)) * v3.v (r ^ 2) * (r + 4.05250)
  --> ⊢ 1 / r ^ 2 ≤ 0.1878 + ff.v (r ^ 2) / r ^ 2 - 2 * ww.v (r ^ 2) * (5 / ‖y - !₂[-0.135, -1.175, 0]‖ + (4 / ‖y - !₂[0.226, 2.221, 0]‖ + (1 / ‖y - !₂[-0.541, 87e-3, -1.955]‖ + (1 / r + …)))) + 4 * 5.055572 * hh.v (r ^ 2) - 2 * hh.v (r ^ 2) ^ 2
  have e : r*r⁻¹=1 := mul_inv_cancel₀ z.ne'
  apply le_of_mul_le_mul_left _ (pow_pos z 2)
  --> ⊢ r ^ 2 * (1 / r ^ 2) ≤ r ^ 2 * (… - 2 * hh.v (r ^ 2) ^ 2)
  linear_combination c+2*r^2*(5*a0+4*a1+a2+a3)+((1-ff.v (r^2))*(r*r⁻¹+1)+2*r*ww.v (r^2))*e
def w (i) (x:X) := ww.v (‖x i-O‖^2)
def H (i) (x:X) := hh.v (‖x i-O‖^2)
lemma pair (x:X) (i j) (z:x i-x j≠0) : 2*(H i x*H j x) ≤ (w i x+w j x)/‖x i-x j‖ := by
  rcases le_total (H i x*H j x) 0 with h|h
  --> h : H i x * H j x ≤ 0
  · exact le_trans (by linarith) (div_nonneg (add_nonneg (wp _ (sq_nonneg _)) (wp _ (sq_nonneg _))) (norm_nonneg _))
  --> h : 0 ≤ H i x * H j x
  rw [le_div_iff₀ (norm_pos_iff.2 z)]
  --> ⊢ 2 * (H i x * H j x) * ‖x i - x j‖ ≤ w i x + w j x
  have t := norm_sub_le (x i-O) (x j-O)
  --> t : ‖x i - O - (x j - O)‖ ≤ ‖x i - O‖ + ‖x j - O‖
  rw [sub_sub_sub_cancel_right] at t
  --> t : ‖x i - x j‖ ≤ ‖x i - O‖ + ‖x j - O‖
  have e (i) : w i x=H i x^2*(0.45534100+2.19615729*‖x i-O‖^2) := by simp only [w,H,ww,nn,Ex.v];push_cast;/-> ⊢ hh.v (‖x i - O‖ ^ 2) * hh.v (‖x i - O‖ ^ 2) * … = hh.v (‖x i - O‖ ^ 2) ^ 2 * (0.45534100 + 2.19615729 * ‖x i - O‖ ^ 2) -/ ring
  have s (i j) := sq_nonneg (0.45534100*H i x-H j x*‖x j-O‖)
  --> s : ∀ (i j : Fin 11), 0 ≤ (0.45534100 * H i x - H j x * ‖x j - O‖) ^ 2
  rw [e,e]
  --> ⊢ 2 * (H i x * H j x) * ‖x i - x j‖ ≤ H i x ^ 2 * (0.45534100 + 2.19615729 * ‖x i - O‖ ^ 2) + H j x ^ 2 * (0.45534100 + 2.19615729 * ‖x j - O‖ ^ 2)
  linarith [mul_le_mul_of_nonneg_left t h,s i j,s j i,sq_nonneg (H i x*‖x i-O‖),sq_nonneg (H j x*‖x j-O‖)]
lemma rep (x:X) (z:∀ i j,j≠i → x i-x j≠0) : (∑ i,H i x)^2 ≤ (∑ i,w i x*R i x)+∑ i,H i x^2 := by
  have a (i j) : 2*(H i x*H j x) ≤ w i x*(1/‖x i-x j‖)+w j x*(1/‖x j-x i‖)+2*(if j=i then H i x^2 else 0) := by
    split_ifs with h
    --> h : j = i
    --> ⊢ 2 * (H i x * H j x) ≤ w i x * (1 / ‖x i - x j‖) + w j x * (1 / ‖x j - x i‖) + 2 * H i x ^ 2
    · simp [h,sq]
    --> h : ¬j = i  ⊢ 2 * (H i x * H j x) ≤ w i x * (1 / ‖x i - x j‖) + w j x * (1 / ‖x j - x i‖) + 2 * 0
    rw [norm_sub_rev (x j)];/-> ⊢ 2 * (H i x * H j x) ≤ w i x * (1 / ‖x i - x j‖) + w j x * (1 / ‖x i - x j‖) + 2 * 0 -/ linear_combination pair x i j (z i j h)
  have b := Finset.sum_le_sum (s:=.univ) fun i _ => Finset.sum_le_sum (s:=.univ) fun j _ => a i j
  --> b : ∑ i, ∑ i_1, 2 * (H i x * H i_1 x) ≤ ∑ i, ∑ i_1, (w i x * (1 / ‖x i - x i_1‖) + w i_1 x * (1 / ‖x i_1 - x i‖) + 2 * if i_1 = i then H i x ^ 2 else 0)
  simp only [Finset.sum_add_distrib] at b
  --> b : ∑ i, ∑ i_1, 2 * (H i x * H i_1 x) ≤ ∑ x_1, ∑ x_2, w x_1 x * (1 / ‖x x_1 - x x_2‖) + ∑ x_1, ∑ x_2, w x_2 x * (1 / ‖x x_2 - x x_1‖) + ∑ x_1, ∑ x_2, 2 * if x_2 = x_1 then H x_1 x ^ 2 else 0
  rw [Finset.sum_comm (f:=fun i j => w j x*(1/‖x j-x i‖))] at b
  --> b : ∑ i, ∑ i_1, 2 * (H i x * H i_1 x) ≤ … + ∑ y, ∑ x_1, w y x * (1 / ‖x y - x x_1‖) + …
  simp only [← Finset.mul_sum,← Finset.sum_mul,Finset.sum_ite_eq',Finset.mem_univ,if_true] at b
  --> b : 2 * ((∑ i, H i x) * ∑ i, H i x) ≤ ∑ x_1, w x_1 x * ∑ i, 1 / ‖x x_1 - x i‖ + ∑ x_1, w x_1 x * ∑ i, 1 / ‖x x_1 - x i‖ + 2 * ∑ i, H i x ^ 2
  unfold R;/-> ⊢ (∑ i, H i x) ^ 2 ≤ ∑ i, w i x * ∑ j, 1 / ‖x i - x j‖ + ∑ i, H i x ^ 2 -/ linarith
lemma Do (p:Space → ℝ) (i j k x) (s:Sm fun x => p (x i)) (n:i≠j) : D (fun x => p (x i)) j k x=0 := by
  apply (Dl s j k x).unique
  --> ⊢ HasDerivAt (fun t => p ((x + t • ee j k) i)) 0 0
  simpa [ee,n] using hasDerivAt_const (0:ℝ) (p (x i))
lemma ws (i) : Sm (w i) := (ce i O).sm ww.ra
def W (x) := ∑ i,w i x
lemma Ws : Sm W := ContDiff.sum fun i _ => ws i
lemma Wd (i k x) : D W i k x=ww.d.v (‖x i-O‖^2)*(2*(x i-O) k) := by
  rw [(Dl Ws i k x).unique (HasDerivAt.fun_sum fun j _ => Dl (ws j) i k x),Finset.sum_eq_single i]
  --> ⊢ D (w i) i k x = ww.d.v (‖x i - O‖ ^ 2) * (2 * (x i - O).ofLp k)
  · exact (ce i O).d ww.ra k x
  --> ⊢ ∀ b ∈ Finset.univ, b ≠ i → D (w b) i k x = 0
  · exact fun j _ n => Do (fun y => ww.v (‖y-O‖^2)) j i k x (ws j) n
  --> ⊢ i ∉ Finset.univ → D (w i) i k x = 0
  · simp
lemma wrest (s:M.IsState f) (i) : ∃ a,0 ≤ a ∧ HI (fun x => w i x*(KK f x-K f i x+Ur i x*f x^2)) a := by
  let p := fun y:Space => hh.v (‖y-O‖^2)*√(nn.v (‖y-O‖^2))
  have S : Sm fun x => p (x i) := ((ce i O).sm hh.ra).mul (((ce i O).sm nn.ra).sqrt fun x => (np _ (sq_nonneg _)).ne')
  obtain ⟨a,A,h⟩ := rest (i:=i) ((te s).mul S) fun a b A B n z x => by
    --> a b : Fin 11;  A : a ≠ i;  B : b ≠ i;  n : a ≠ b;  z : ↑a < 6 ↔ ↑b < 6;  x : Fin 11 → Space
    --> ⊢ p ((x ∘ ⇑(Equiv.swap a b)) i) * f (x ∘ ⇑(Equiv.swap a b)) = -(p (x i) * f x)
    simp only [s.2.2.1 a b n z x,Function.comp_apply,Equiv.swap_apply_of_ne_of_ne A.symm B.symm,mul_neg]
  --> a : ℝ;  A : 0 ≤ a
  --> h : HI (fun x => KK (fun x => p (x i) * f x) x - K (fun x => p (x i) * f x) i x + Ur i x * (p (x i) * f x) ^ 2) a
  refine ⟨a,A,?_⟩
  --> ⊢ HI (fun x => w i x * (KK f x - K f i x + Ur i x * f x ^ 2)) a
  convert h using 1;ext x
  --> x : X
  --> ⊢ … = KK (fun x => p (x i) * f x) x - K (fun x => p (x i) * f x) i x + Ur i x * (p (x i) * f x) ^ 2
  have e : w i x=p (x i)^2 := by simp only [p,mul_pow,Real.sq_sqrt (np _ (sq_nonneg _)).le,w,ww,Ex.v];/-> ⊢ hh.v (‖x i - O‖ ^ 2) * hh.v (‖x i - O‖ ^ 2) * nn.v (‖x i - O‖ ^ 2) = hh.v (‖x i - O‖ ^ 2) ^ 2 * nn.v (‖x i - O‖ ^ 2) -/ ring
  simp only [KK,Fin.sum_univ_succAbove _ i,add_sub_cancel_left]
  --> ⊢ w i x * (∑ i_1, K f (i.succAbove i_1) x + Ur i x * f x ^ 2) = ∑ i_1, K (fun x => p (x i) * f x) (i.succAbove i_1) x + Ur i x * (p (x i) * f x) ^ 2
  simp only [K,Dm S s.1,Do p i _ _ x S (Fin.succAbove_ne i _).symm,zero_mul,zero_add,mul_pow,← Finset.mul_sum,e];/-> ⊢ p (x i) ^ 2 * (∑ i_1, ∑ k, D f (i.succAbove i_1) k x ^ 2 + Ur i x * f x ^ 2) = p (x i) ^ 2 * ∑ i_1, ∑ i_2, D f (i.succAbove i_1) i_2 x ^ 2 + Ur i x * (p (x i) ^ 2 * f x ^ 2) -/ ring
lemma wb (x) : W x^2 ≤ 10^12 := by
  have a : W x ≤ ∑ _i:Fin 11,(10000:ℝ) := Finset.sum_le_sum fun i _ => by
    --> i : Fin 11;  x✝ : i ∈ Finset.univ  ⊢ w i x ≤ 10000
    have := pos (.c 10000 +' .c (-1) *' ww) (.c 0) (by decide +kernel) _ (norm_nonneg (x i-O))
    --> this : 0 ≤ (Ex.c 10000 +' Ex.c (-1) *' ww).v (‖x i - O‖ ^ 2) + ‖x i - O‖ * (Ex.c 0).v (‖x i - O‖ ^ 2)
    simpa [Ex.v,w] using this
  have b : 0 ≤ W x := Finset.sum_nonneg fun i _ => wp _ (sq_nonneg _)
  simp at a;/-> a : W x ≤ 11 * 10000 -/ nlinarith
lemma wb' (x) : KK W x ≤ 10^12 := by
  refine (Finset.sum_le_sum (g:=fun _ => (10^10:ℝ)) fun i _ => ?_).trans (by norm_num)
  --> i : Fin 11;  x✝ : i ∈ Finset.univ  ⊢ K W i x ≤ 10 ^ 10
  have := pos (.c (10^10) +' .c (-4) *' .s *' ww.d *' ww.d) (.c 0) (by decide +kernel) _ (norm_nonneg (x i-O))
  --> this : 0 ≤ (Ex.c (10 ^ 10) +' Ex.c (-4) *' Ex.s *' ww.d *' ww.d).v (‖x i - O‖ ^ 2) + ‖x i - O‖ * (Ex.c 0).v (‖x i - O‖ ^ 2)
  simp only [Ex.v,K,Wd,Fin.sum_univ_three,ns] at this ⊢
  --> this : 0 ≤ ↑(10 ^ 10) + ↑(-4) * ((x i - O).ofLp 0 ^ 2 + (x i - O).ofLp 1 ^ 2 + (x i - O).ofLp 2 ^ 2) * ww.d.v ((x i - O).ofLp 0 ^ 2 + (x i - O).ofLp 1 ^ 2 + (x i - O).ofLp 2 ^ 2) * ww.d.v ((x i - O).ofLp 0 ^ 2 + (x i - O).ofLp 1 ^ 2 + (x i - O).ofLp 2 ^ 2) + ‖x i - O‖ * ↑0
  --> ⊢ (ww.d.v ((x i - O).ofLp 0 ^ 2 + (x i - O).ofLp 1 ^ 2 + (x i - O).ofLp 2 ^ 2) * (2 * (x i - O).ofLp 0)) ^ 2 + (ww.d.v ((x i - O).ofLp 0 ^ 2 + (x i - O).ofLp 1 ^ 2 + (x i - O).ofLp 2 ^ 2) * (2 * (x i - O).ofLp 1)) ^ 2 + (ww.d.v ((x i - O).ofLp 0 ^ 2 + (x i - O).ofLp 1 ^ 2 + (x i - O).ofLp 2 ^ 2) * (2 * (x i - O).ofLp 2)) ^ 2 ≤ 10 ^ 10
  push_cast at this;/-> this : 0 ≤ 10 ^ 10 + -4 * … * … * … + ‖x i - O‖ * 0 -/ linarith
lemma upperB [Fact Facts] : ∃ e>0,∀ f,M.IsState f → M.energy f ≤ M.groundEnergy+e → mean (fun x => ∑ i,1/‖x i-O‖^2) f ≤ 53.185 := by
  obtain ⟨e,E,h⟩ := EL Ws (fun s x => Equiv.sum_comp s fun i => w i x) _ wb wb'
  --> e : ℝ;  E : e > 0
  --> h : ∀ (f : (Fin 11 → Space) → ℝ), M.IsState f → M.energy f ≤ M.groundEnergy + e → ∃ a ≤ 1e-3, HI (bil W f) a
  refine ⟨e,E,fun f s l => ?_⟩
  --> f : (Fin 11 → Space) → ℝ;  s : M.IsState f;  l : M.energy f ≤ M.groundEnergy + e
  obtain ⟨a,a0,A⟩ := h f s l
  --> a : ℝ;  a0 : a ≤ 1e-3;  A : HI (bil W f) a
  choose b b0 B using wrest s
  --> b : Fin 11 → ℝ;  b0 : ∀ (i : Fin 11), 0 ≤ b i
  --> B : ∀ (i : Fin 11), HI (fun x => w i x * (KK f x - K f i x + Ur i x * f x ^ 2)) (b i)
  choose c c0 C using fun i => radial (ce i O) (te s) ww cc 0.33800000 wp
  --> c : Fin 11 → ℝ;  c0 : ∀ (i : Fin 11), 0 ≤ c i
  --> C : ∀ (i : Fin 11), HI (fun x => ww.v (‖x i - O‖ ^ 2) * K f i x + 2 * ww.d.v (‖x i - O‖ ^ 2) * f x * dot f i (x i - O) x - (FF ww cc 0.33800000).v (‖x i - O‖ ^ 2) / ‖x i - O‖ ^ 2 * f x ^ 2) (c i)
  have I := his .univ fun i => hi ((ce i O).hardy (te s)).1
  --> I : HI (fun x => ∑ i, 1 / ‖x i - O‖ ^ 2 * f x ^ 2) (∑ i, ∫ (x : X), 1 / ‖x i - O‖ ^ 2 * f x ^ 2)
  have z : ∀ᵐ x:X,∀ i j,j≠i → x i-x j≠0 := by simp only [ae_all_iff];/-> ⊢ ∀ (i i_1 : Fin 11), i_1 ≠ i → ∀ᵐ (a : X), a i - a i_1 ≠ 0 -/ exact fun i j h => (cp h).z
  have L := (I.add (his .univ fun i => (B i).add (C i))).ae (A.add ((one s).mul (11*0.1878+2*5.055572^2))) (by
    --> ⊢ ∀ᵐ (x : X), ∑ i, 1 / ‖x i - O‖ ^ 2 * f x ^ 2 + ∑ i, (w i x * (KK f x - K f i x + Ur i x * f x ^ 2) + (ww.v (‖x i - O‖ ^ 2) * K f i x + 2 * ww.d.v (‖x i - O‖ ^ 2) * f x * dot f i (x i - O) x - (FF ww cc 0.33800000).v (‖x i - O‖ ^ 2) / ‖x i - O‖ ^ 2 * f x ^ 2)) ≤ bil W f x + (11 * 0.1878 + 2 * 5.055572 ^ 2) * f x ^ 2
    filter_upwards [z,ae_all_iff.2 fun i => (ce i O).z] with x z y
    --> x : X;  z : ∀ (i j : Fin 11), j ≠ i → x i - x j ≠ 0;  y : ∀ (i : Fin 11), x i - O ≠ 0
    rw [← Finset.sum_add_distrib]
    --> ⊢ ∑ x_1, (1 / ‖x x_1 - O‖ ^ 2 * f x ^ 2 + (w x_1 x * (KK f x - K f x_1 x + Ur x_1 x * f x ^ 2) + (ww.v (‖x x_1 - O‖ ^ 2) * K f x_1 x + 2 * ww.d.v (‖x x_1 - O‖ ^ 2) * f x * dot f x_1 (x x_1 - O) x - (FF ww cc 0.33800000).v (‖x x_1 - O‖ ^ 2) / ‖x x_1 - O‖ ^ 2 * f x ^ 2))) ≤ …
    refine (Finset.sum_le_sum (g:=fun i => q f x*w i x+(∑ k,D W i k x*D f i k x*f x)+f x^2*(0.1878+4*5.055572*H i x+(-2)*(w i x*R i x+H i x^2))) fun i _ => ?_).trans ?_
    --> i : Fin 11;  x✝ : i ∈ Finset.univ
    --> ⊢ 1 / ‖x i - O‖ ^ 2 * f x ^ 2 + (w i x * (KK f x - K f i x + Ur i x * f x ^ 2) + (ww.v (‖x i - O‖ ^ 2) * K f i x + 2 * ww.d.v (‖x i - O‖ ^ 2) * f x * dot f i (x i - O) x - (FF ww cc 0.33800000).v (‖x i - O‖ ^ 2) / ‖x i - O‖ ^ 2 * f x ^ 2)) ≤ q f x * w i x + ∑ k, D W i k x * D f i k x * f x + f x ^ 2 * (0.1878 + 4 * 5.055572 * H i x + -2 * (w i x * R i x + H i x ^ 2))
    · have := cert (x i) (y i)
      --> this : 1 / ‖x i - O‖ ^ 2 ≤ 0.1878 + ff.v (‖x i - O‖ ^ 2) / ‖x i - O‖ ^ 2 - 2 * ww.v (‖x i - O‖ ^ 2) * V (x i) + 4 * 5.055572 * hh.v (‖x i - O‖ ^ 2) - 2 * hh.v (‖x i - O‖ ^ 2) ^ 2
      simp only [Wd,dot,Fin.sum_univ_three,q,Ur,w,H,ff] at this ⊢
      --> this : 1 / ‖x i - O‖ ^ 2 ≤ 0.1878 + (FF ww cc 0.33800000).v (‖x i - O‖ ^ 2) / ‖x i - O‖ ^ 2 - 2 * ww.v (‖x i - O‖ ^ 2) * V (x i) + 4 * 5.055572 * hh.v (‖x i - O‖ ^ 2) - 2 * hh.v (‖x i - O‖ ^ 2) ^ 2
      --> ⊢ (long)
      linear_combination f x^2*this
    --> ⊢ ∑ i, (q f x * w i x + ∑ k, D W i k x * D f i k x * f x + f x ^ 2 * (0.1878 + 4 * 5.055572 * H i x + -2 * (w i x * R i x + H i x ^ 2))) ≤ …
    · simp only [bil,W,Finset.sum_add_distrib,← Finset.mul_sum,Finset.sum_const,Finset.card_univ,Fintype.card_fin,nsmul_eq_mul]
      --> ⊢ q f x * ∑ i, w i x + ∑ x_1, ∑ k, D W x_1 k x * D f x_1 k x * f x + f x ^ 2 * (↑11 * 0.1878 + 4 * 5.055572 * ∑ i, H i x + -2 * (∑ x_1, w x_1 x * R x_1 x + ∑ x_1, H x_1 x ^ 2)) ≤ (∑ i, w i x) * q f x + ∑ x_1, ∑ k, D W x_1 k x * D f x_1 k x * f x + …
      push_cast
      --> ⊢ … + f x ^ 2 * (11 * 0.1878 + 4 * 5.055572 * ∑ i, H i x + …) ≤ …
      linear_combination 2*f x^2*(rep x z+sq_nonneg ((∑ i,H i x)-5.055572)))
  --> L : (∑ i, ∫ (x : X), 1 / ‖x i - O‖ ^ 2 * f x ^ 2) + ∑ i, (b i + c i) ≤ a + (11 * 0.1878 + 2 * 5.055572 ^ 2) * 1
  have P : 0 ≤ ∑ i,(b i+c i) := Finset.sum_nonneg fun i _ => add_nonneg (b0 i) (c0 i)
  simp only [mean,Finset.sum_mul,I.2];/-> ⊢ ∑ i, ∫ (x : X), 1 / ‖x i - O‖ ^ 2 * f x ^ 2 ≤ 53.185 -/ linarith
theorem main : Facts → Claim (0) ∧ ¬Claim (53.1851) := by
  intro F
  --> F : Facts
  haveI := Fact.mk F
  --> this : Fact Facts
  have k : 0 ≤ quantity ∧ quantity ≤ 53.185 := by
    unfold quantity Particles.groundValue
    by_cases n:∃ f,M.IsState f
    --> n : ∃ f, M.IsState f  ⊢ (long)
    · have k (S:Set ℝ) (a:0∈S) (b:∀ x∈S,x ≤ 53.185) : 0 ≤ sSup S ∧ sSup S ≤ 53.185 := ⟨le_csSup ⟨_,b⟩ a,csSup_le ⟨_,a⟩ b⟩
      refine k _ ⟨1,one_pos,fun f _ _ => by unfold mean;positivity⟩ ?_
      --> ⊢ ∀ x ∈ {a | ∃ ε > 0, ∀ (ψ : (Fin 11 → Space) → ℝ), (molecule 11 6 nuclei).IsState ψ → (molecule 11 6 nuclei).energy ψ ≤ (molecule 11 6 nuclei).groundEnergy + ε → a ≤ mean (fun x => ∑ i, 1 / ‖x i - !₂[-0.541, 87e-3, 1.955]‖ ^ 2) ψ}, x ≤ 53.185
      rintro a ⟨d,D,h⟩
      --> a d : ℝ;  D : d > 0
      --> h : ∀ (ψ : (Fin 11 → Space) → ℝ), (molecule 11 6 nuclei).IsState ψ → (molecule 11 6 nuclei).energy ψ ≤ (molecule 11 6 nuclei).groundEnergy + d → a ≤ mean (fun x => ∑ i, 1 / ‖x i - !₂[-0.541, 87e-3, 1.955]‖ ^ 2) ψ
      --> ⊢ a ≤ 53.185
      obtain ⟨e,E,u⟩ := upperB
      --> e : ℝ;  E : e > 0
      --> u : ∀ (f : (Fin 11 → Space) → ℝ), M.IsState f → M.energy f ≤ M.groundEnergy + e → mean (fun x => ∑ i, 1 / ‖x i - O‖ ^ 2) f ≤ 53.185
      obtain ⟨_,⟨f,s,rfl⟩,l⟩ := Real.lt_sInf_add_pos (Set.Nonempty.image M.energy (s:={f | M.IsState f}) n) (lt_min D E)
      --> f : (Fin 11 → Space) → ℝ;  s : f ∈ {f | M.IsState f}
      --> l : M.energy f < sInf (M.energy '' {f | M.IsState f}) + min d e
      exact (h f s (l.le.trans (add_le_add le_rfl (min_le_left _ _)))).trans (u f s (l.le.trans (add_le_add le_rfl (min_le_right _ _))))
    --> n : ¬∃ f, M.IsState f  ⊢ (long)
    · have n : ∀ f,¬(molecule 11 6 nuclei).IsState f := not_exists.1 n
      have : ∃ e:ℝ,0<e := ⟨1,one_pos⟩
      simp [n,this];/-> ⊢ 0 ≤ 53.185 -/ norm_num
  exact ⟨k.1,fun h => by unfold Claim at h;/-> h : 53.1851 ≤ quantity  ⊢ False -/ linarith [k.2]⟩
end
```
